# AlC with bosons: bounds proved in Lean

## Problem

I want rigorous lower and upper bounds on the lowest energy, in hartree, that the following system would have if its 19 electrons were spinless bosons of the same mass and charge: AlC with its nuclei 3.747 bohr apart. The lowest energy is the infimum of the spectrum, whether or not the particles stay together. The nuclei are fixed. The Hamiltonian is the nonrelativistic Coulomb one for point charges, with no other interaction. Energies include the repulsion of the fixed nuclei. The Lean file below gives their positions in bohr, and the masses in electron masses.

## Result

The exact value is between -760.172 and -622.016. The bounds differ by 18% of the size of the lower one.

## The claim in Lean 4

```lean
import Mathlib

open MeasureTheory

abbrev Space := EuclideanSpace ℝ (Fin 3)

/-- `N` quantum particles: their masses, their potential energy, and a condition on their wave function. -/
structure Particles (N : ℕ) where
  mass : Fin N → ℝ
  potential : (Fin N → Space) → ℝ
  Allowed : ((Fin N → Space) → ℝ) → Prop

def Particles.IsState {N : ℕ} (S : Particles N) (ψ : (Fin N → Space) → ℝ) : Prop :=
  ContDiff ℝ (⊤ : ℕ∞) ψ ∧ HasCompactSupport ψ ∧ S.Allowed ψ ∧ ∫ x, ψ x ^ 2 = 1

noncomputable def kinetic {N : ℕ} (mass : Fin N → ℝ) (ψ : (Fin N → Space) → ℝ)
    (x : Fin N → Space) : ℝ :=
  ∑ i, ∑ k, fderiv ℝ ψ x (Pi.single i (EuclideanSpace.single k 1)) ^ 2 / (2 * mass i)

noncomputable def Particles.energy {N : ℕ} (S : Particles N) (ψ : (Fin N → Space) → ℝ) : ℝ :=
  ∫ x, (kinetic S.mass ψ x + S.potential x * ψ x ^ 2)

noncomputable def Particles.groundEnergy {N : ℕ} (S : Particles N) : ℝ :=
  sInf (S.energy '' {ψ | S.IsState ψ})

/-- The Pauli principle for electrons, of which the first `up` have spin up and the rest spin down. -/
def Pauli {N : ℕ} (up : ℕ) (ψ : (Fin N → Space) → ℝ) : Prop :=
  ∀ i j : Fin N, i ≠ j → (i.val < up ↔ j.val < up) → ∀ x, ψ (x ∘ Equiv.swap i j) = -ψ x

/-- The Coulomb energy of electrons at `x`, among nuclei given as (charge, position). -/
noncomputable def coulomb {N : ℕ} (nuclei : List (ℝ × Space)) (x : Fin N → Space) : ℝ :=
  ∑ i, ((∑ j ∈ Finset.Iio i, 1 / ‖x i - x j‖) - (nuclei.map fun n => n.1 / ‖x i - n.2‖).sum)

/-- The Coulomb repulsion of the nuclei, with each pair counted once. -/
noncomputable def nuclearRepulsion : List (ℝ × Space) → ℝ
  | [] => 0
  | n :: rest => (rest.map fun m => n.1 * m.1 / ‖n.2 - m.2‖).sum + nuclearRepulsion rest

/-- `N` electrons, `up` of them with spin up, among fixed nuclei. -/
noncomputable def molecule (N up : ℕ) (nuclei : List (ℝ × Space)) : Particles N where
  mass _ := 1
  potential x := coulomb nuclei x + nuclearRepulsion nuclei
  Allowed := Pauli up

/-- The same particles, with a further condition on their wave function. -/
def Particles.restrict {N : ℕ} (S : Particles N) (P : ((Fin N → Space) → ℝ) → Prop) : Particles N :=
  { S with Allowed := fun ψ => S.Allowed ψ ∧ P ψ }

/-- The same particles, with `V` added to their potential energy. -/
def Particles.perturb {N : ℕ} (S : Particles N) (V : (Fin N → Space) → ℝ) : Particles N :=
  { S with potential := fun x => S.potential x + V x }

/-- The energy levels, by the min-max principle. They are counted from 0, with multiplicity. -/
noncomputable def Particles.level {N : ℕ} (S : Particles N) (k : ℕ) : ℝ :=
  sInf {E | ∃ ψ : Fin (k + 1) → (Fin N → Space) → ℝ, ∀ c : Fin (k + 1) → ℝ, ∑ a, c a ^ 2 = 1 →
    S.IsState (∑ a, c a • ψ a) ∧ S.energy (∑ a, c a • ψ a) ≤ E}

noncomputable def mean {N : ℕ} (f ψ : (Fin N → Space) → ℝ) : ℝ :=
  ∫ x, f x * ψ x ^ 2

/-- The value of `A` in the ground state, or its least value if there are several: the lower limit of
`A ψ` as the energy of `ψ` tends to the lowest. -/
noncomputable def Particles.groundValue {N : ℕ} (S : Particles N) (A : ((Fin N → Space) → ℝ) → ℝ) : ℝ :=
  sSup {a | ∃ ε > 0, ∀ ψ, S.IsState ψ → S.energy ψ ≤ S.groundEnergy + ε → a ≤ A ψ}

/-- Moving point charges, among any fixed nuclei. Particles with the same label are identical and have
the same spin projection. They are bosons if that label is in `bosons`, and otherwise fermions. -/
noncomputable def moving (N : ℕ) (mass charge : Fin N → ℝ) (label : Fin N → ℕ) (bosons : List ℕ)
    (fixed : List (ℝ × Space)) : Particles N where
  mass := mass
  potential x := (∑ i, ((∑ j ∈ Finset.Iio i, charge i * charge j / ‖x i - x j‖) +
    (fixed.map fun n => charge i * n.1 / ‖x i - n.2‖).sum)) + nuclearRepulsion fixed
  Allowed ψ := ∀ i j, i ≠ j → label i = label j →
    ∀ x, ψ (x ∘ Equiv.swap i j) = if label i ∈ bosons then ψ x else -ψ x

noncomputable def nuclei : List (ℝ × Space) :=
  [(13, !₂[0, 0, 1.183]), (6, !₂[0, 0, -2.564])]

noncomputable def particles : Particles 19 :=
  moving 19
    (mass := ![1, 1, 1, 1, 1, 1, 1, 1, 1, 1, 1, 1, 1, 1, 1, 1, 1, 1, 1])
    (charge := ![-1, -1, -1, -1, -1, -1, -1, -1, -1, -1, -1, -1, -1, -1, -1, -1, -1, -1, -1])
    (label := ![0, 0, 0, 0, 0, 0, 0, 0, 0, 0, 0, 0, 0, 0, 0, 0, 0, 0, 0])
    (bosons := [0]) (fixed := nuclei)

noncomputable def quantity : ℝ :=
  particles.groundEnergy

def Claim (bound : ℝ) : Prop :=
  bound ≤ quantity
```

## Numerical facts

These assertions were checked in ball arithmetic. The proof assumes them, as the proposition `Facts` about exact real numbers, with their definitions in the namespace `Numerics`. A body of `...` stands for an array in the certificate.

```python
def us(i:Nat)->Real: ...
def ub(i:Nat)->Real: ...
def nk()->Nat: ...
def tt(i:Nat)->Real: ...
def ww(i:Nat)->Real: ...
def ss(i:Nat)->Real: ...
def cc(k:Nat,i:Nat)->Real: ...
def al(i:Nat)->Real: ...
def co(a:Nat,i:Nat)->Real: ...
def mm(i:Nat)->Real: ...
def ep()->Real: ...
def ga(s:Real,d:Real)->Real:
    return exp(-d/s)/sqrt(pi*s)**3
def kb(s:Real,d:Real)->Real:
    return 2/sqrt(pi*s)*boys(0,d/s)
def zz(i:Nat)->Real:
    return 1.183 if i<14 else -2.564
def ov(i:Nat,j:Nat)->Real:
    return ub(i)*ub(j)*ga(us(i)+us(j),(zz(i)-zz(j))**2)
def va(i:Nat,j:Nat)->Real:
    return us(i)*us(j)/(us(i)+us(j))
def ce(i:Nat,j:Nat)->Real:
    return (us(j)*zz(i)+us(i)*zz(j))/(us(i)+us(j))
def sh(i:Nat)->Real:
    return 1/(1/us(i)-0.000001)
def ra(i:Nat)->Real:
    return sqrt(pi*sh(i))**3/sqrt(pi*us(i))**3
def ki(i:Nat,j:Nat)->Real:
    return ub(i)*ub(j)/us(i)/us(j)*1000000*(exp(-0.000001*(zz(i)-zz(j))**2)*ra(i)*ra(j)*ga(sh(i)+sh(j),(zz(i)-zz(j))**2)-ga(us(i)+us(j),(zz(i)-zz(j))**2))
def att(z:Real)->Real:
    return sum(ov(i,j)*kb(va(i,j),(ce(i,j)-z)**2) for i in range(24) for j in range(24))
no=sum(ov(i,j) for i in range(24) for j in range(24))
kin=sum(ki(i,j) for i in range(24) for j in range(24))
rep=sum(ov(i,j)*sum(ov(k,l)*kb(va(k,l)+va(i,j),(ce(k,l)-ce(i,j))**2) for k in range(24) for l in range(24)) for i in range(24) for j in range(24))
def gg(a:Nat,k:Nat,r:Real)->Real:
    return sum(cc(k,14*a+j)*ga(tt(k)+ss(14*a+j),r**2) for j in range(14))
def hub(n:Real,u:Real)->Real:
    return min(1,u/n)*u-min(1,u/n)**2*n/2
def hh(a:Nat,r:Real)->Real:
    return sum(ww(k)*hub(ga(tt(k),0),gg(a,k,r)) for k in range(nk()))
def ph(a:Nat,r:Real)->Real:
    return sum(co(a,j)*exp(-al(j)*r) for j in range(40))
def gr(i:Nat)->Real:
    return (real(i)/20000)**2
def mn(q:Real,b:Real,l:Real,u:Real)->Real:
    return min(q*exp(-b*l),q*exp(-b*u))
def en(a:Nat,j:Nat)->Real:
    return al(j)**2/2+ep()+mm(1-a)
def cell(a:Nat,l:Real,u:Real,h:Real)->Real:
    return sum(co(a,j)*mn(al(j)-(13-7*real(a))+min(l*(h-en(a,j)),u*(h-en(a,j))),al(j),l,u) for j in range(40))+ph(1-a,max(0,3.747-u))*min(0,min(l*(h+mm(a)),u*(h+mm(a)))-(13-7*real(a)))
def cost(k:Nat)->Real:
    return sum(cc(k,i)*cc(k,j)*ga(tt(k)+ss(i)+ss(j),(zz(i)-zz(j))**2) for i in range(28) for j in range(28))
assert all(0<us(i) and 0<=ub(i) and 0<sh(i) for i in range(24))
assert 0<ub(7) and 0<no
assert all(0<tt(k) and 0<=ww(k) and all(0<ss(j) and 0<=cc(k,j) for j in range(28)) for k in range(nk()))
assert all(0<co(a,0) and all(0<=al(j) and 0<=co(a,j) for j in range(40)) for a in range(2))
assert all(gr(i+1)*sum(ww(k)*ga(tt(k),gr(i)**2) for k in range(nk()))<=1 for i in range(400000))
assert sum(ww(k)*(tt(k)/sqrt(pi*tt(k))**3) for k in range(nk()))<=400
assert all(0<=cell(a,gr(i),gr(i+1),hh(a,gr(i+1))) for a in range(2) for i in range(400000))
assert all(0<=0+mm(a)-0.0325 and 0<=sum(co(a,j)*(0-en(a,j)-0.0325 if al(j)==0 else min(0,0-en(a,j)-0.0325)*exp(-al(j)*400)) for j in range(40)) for a in range(2))
assert show(19*(kin/no)+171*(rep/no/no)-19*(13*(att(1.183)/no)+6*(att(-2.564)/no))+78/3.747)< -622.016
assert -760.172<=show(19*ep()-sum(ww(k)*cost(k) for k in range(nk()))/2+78/3.747)
```

The certificate's arrays, by value or by size: us: 24; ub: 24; nk = 16; tt: 16; ww: 16; ss: 28; cc: 16 × 28; al: 40; co: 2 × 40; mm = [0.5396423839877112, 0.8508256667665346]; ep = -9.890923695994946.

The calls to `show` printed:

```text
[-622.0168018871868625073784 +/- 8.00e-24]
[-760.1710499657373120202431 +/- 8.42e-24]
```

## Proof

Comments that start with `-->` or `/->` are Lean's own output: what is new in the first goal and its hypotheses before the next tactic, apart from very long entries. In them, … is a subterm that hasn't changed since that goal or hypothesis was last shown.

```lean
noncomputable section
namespace W
open Real Numerics Filter Topology
open Finset (range)
section
variable {α:Type*} [MeasurableSpace α] {μ:Measure α} {f g:α→ℝ} {a b:ℝ}
def HI (μ:Measure α) (f:α→ℝ) (a:ℝ) := Integrable f μ ∧ ∫ x,f x ∂μ=a
lemma HI.c (h:HI μ f a) (e:∀x,g x=f x) (k:b=a):HI μ g b := by rwa [funext e,k]
lemma HI.m (h:HI μ f a) (c:ℝ):HI μ (fun x=>c*f x) (c*a) := ⟨h.1.const_mul c,by rw [integral_const_mul,h.2]⟩
lemma HI.add (h:HI μ f a) (k:HI μ g b):HI μ (fun x=>f x+g x) (a+b) := ⟨h.1.add k.1,by rw [integral_add h.1 k.1,h.2,k.2]⟩
lemma HI.sub (h:HI μ f a) (k:HI μ g b):HI μ (fun x=>f x-g x) (a-b) := ⟨h.1.sub k.1,by rw [integral_sub h.1 k.1,h.2,k.2]⟩
lemma hsum {ι:Type*} (s:Finset ι) {f:ι→α→ℝ} {a:ι→ℝ} (h:∀i∈s,HI μ (f i) (a i)):HI μ (fun x=>∑i∈s,f i x) (∑i∈s,a i) := …  -- left out, as it's much like another proof
lemma hr (n:ℕ) {f:ℕ→α→ℝ} {a:ℕ→ℝ} (h:∀i < n,HI μ (f i) (a i)):HI μ (fun x=>∑i∈range n,f i x) (∑i∈range n,a i) := hsum _ (by simpa using h)
lemma hi (h:∫x,f x ∂μ=a) (k:0 < a):HI μ f a := ⟨.of_integral_ne_zero (by linarith),h⟩
lemma HI.le (h:HI μ f a) (k:HI μ g b) (e:∀ᵐx ∂μ,f x ≤ g x):a ≤ b := h.2 ▸ k.2 ▸ integral_mono_ae h.1 k.1 e
lemma HI.nn (h:HI μ f a) (e:∀x,0 ≤ f x):0 ≤ a := h.2 ▸ integral_nonneg e
lemma ofI (h:Integrable f μ):HI μ f (∫x,f x ∂μ) := ⟨h,rfl⟩
end
lemma sle {n:ℕ} {f g:ℕ→ℝ} (h:∀i < n,f i ≤ g i):∑i∈range n,f i≤∑i∈range n,g i := Finset.sum_le_sum (by simpa using h)
lemma snn {n:ℕ} {g:ℕ→ℝ} (h:∀i < n,0 ≤ g i):0≤∑i∈range n,g i := Finset.sum_nonneg (by simpa using h)
macro "sc" : tactic => `(tactic|refine Finset.sum_congr rfl fun _ _=>?_)
abbrev X := Fin 19 → Space
def Z (z:ℝ):Space := !₂[0,0,z]
lemma ns (x:Space):‖x‖^2=x 0^2+x 1^2+x 2^2 := by simp [EuclideanSpace.norm_sq_eq,Fin.sum_univ_three]
lemma zd (a b):‖Z a-Z b‖^2=(a-b)^2 := by simp [ns,Z]
def N (s:ℝ) (a x:Space) := ga s (‖a-x‖^2)
lemma gp {s} (h:0 < s) (d):0 < ga s d := by unfold ga;positivity
lemma nc (s a b):N s a b=N s b a := by simp [N,norm_sub_rev]
lemma n1 {s} (h:0 < s) (a):HI volume (N s a) 1 := by
 refine hi ?_ one_pos
 --> ⊢ ∫ (x : Space), N s a x = 1
 unfold N ga
 --> ⊢ ∫ (x : Space), rexp (-‖a - x‖ ^ 2 / s) / √(π * s) ^ 3 = 1
 rw [integral_div,integral_sub_left_eq_self (fun x:Space=>exp (-‖x‖^2/s))]
 --> ⊢ (∫ (x : Space), rexp (-‖x‖ ^ 2 / s) ∂volume) / √(π * s) ^ 3 = 1
 simp_rw [show ∀r:ℝ,-r/s= -s⁻¹*r by intro r;/-> r : ℝ -/ ring]
 --> ⊢ (∫ (x : Space), rexp (-s⁻¹ * ‖x‖ ^ 2) ∂volume) / √(π * s) ^ 3 = 1
 rw [GaussianFourier.integral_rexp_neg_mul_sq_norm (by positivity),div_eq_one_iff_eq (by positivity),sqrt_eq_rpow,←rpow_natCast,←rpow_mul (by positivity)]
 --> ⊢ (π / s⁻¹) ^ (↑(Module.finrank ℝ Space) / 2) = (π * s) ^ (1 / 2 * ↑3)
 norm_num
lemma nm {s t} (h:0 < s) (k:0 < t) (a b x):N s a x*N t b x=N (s+t) a b*N (s*t/(s+t)) ((s+t)⁻¹•(t•a+s•b)) x := by
 simp only [N,ga,div_mul_div_comm,←exp_add,←mul_pow]
 --> ⊢ rexp (-‖a - x‖ ^ 2 / s + -‖b - x‖ ^ 2 / t) / (√(π * s) * √(π * t)) ^ 3 = rexp (-‖a - b‖ ^ 2 / (s + t) + -‖(s + t)⁻¹ • (t • a + s • b) - x‖ ^ 2 / (s * t / (s + t))) / (√(π * (s + t)) * √(π * (s * t / (s + t)))) ^ 3
 congr 2
 --> ⊢ -‖a - x‖ ^ 2 / s + -‖b - x‖ ^ 2 / t = -‖a - b‖ ^ 2 / (s + t) + …
 · simp [ns];field_simp;ring
 --> ⊢ √(π * s) * √(π * t) = √(π * (s + t)) * √(π * (s * t / (s + t)))
 · rw [←sqrt_mul (by positivity),←sqrt_mul (by positivity)];congr 1;/-> ⊢ π * s * (π * t) = π * (s + t) * (π * (s * t / (s + t))) -/ field_simp
lemma n2 {s t} (h:0 < s) (k:0 < t) (a b):HI volume (fun x=>N s a x*N t b x) (N (s+t) a b) :=
 ((n1 (by positivity) _).m _).c (nm h k a b) (mul_one _).symm
lemma gr0 {r:ℝ} (h:0 < r):∫t in Set.Ioi 0,π*ga t (r^2)=1/r := by
 rw [←integral_comp_rpow_Ioi _ (p:= -2) (by norm_num),setIntegral_congr_fun measurableSet_Ioi (g:=fun u=>2/√π*exp (-r^2*u^2))]
 · rw [integral_const_mul,integral_gaussian_Ioi,sqrt_div pi_pos.le,sqrt_sq h.le];field_simp
 intro u (hu:0 < u)
 norm_num [ga,rpow_neg hu.le,sqrt_mul pi_pos.le,sqrt_sq hu.le]
 field_simp
 simp [pi_pos.le]
lemma gr1 {s:ℝ} (h:0 < s) (d):HI (volume.restrict (Set.Ioi 0)) (fun t=>π*ga (s+t) d) (kb s d) := by
 have e:kb s d=2/√(π*s)*∫u in (0:ℝ)..1,exp (-(d/s)*u^2) := by simp [kb,Numerics.boys]
 rw [e]
 --> ⊢ HI (volume.restrict (Set.Ioi 0)) (fun t => π * ga (s + t) d) (2 / √(π * s) * ∫ (u : ℝ) in 0..1, rexp (-(d / s) * u ^ 2))
 refine hi ?_ (mul_pos (by positivity) (intervalIntegral.intervalIntegral_pos_of_pos (Continuous.intervalIntegrable (by fun_prop) _ _) (fun _=>exp_pos _) one_pos))
 --> ⊢ ∫ (x : ℝ) in Set.Ioi 0, π * ga (s + x) d = 2 / √(π * s) * ∫ (u : ℝ) in 0..1, rexp (-(d / s) * u ^ 2)
 have im:(fun u:ℝ=>s/u^2-s) '' Set.Ioo 0 1=Set.Ioi 0 := by
  ext t;constructor
  --> t : ℝ  ⊢ t ∈ (fun u => s / u ^ 2 - s) '' Set.Ioo 0 1 → t ∈ Set.Ioi 0
  · rintro ⟨u,⟨a,b⟩,rfl⟩
    --> u : ℝ;  a : 0 < u;  b : u < 1  ⊢ (fun u => s / u ^ 2 - s) u ∈ Set.Ioi 0
    simp only [Set.mem_Ioi,sub_pos];rw [lt_div_iff₀ (by positivity)];/-> ⊢ s * u ^ 2 < s -/ exact mul_lt_of_lt_one_right h (by nlinarith)
  --> t : ℝ  ⊢ t ∈ Set.Ioi 0 → t ∈ (fun u => s / u ^ 2 - s) '' Set.Ioo 0 1
  · intro (k:0 < t)
    --> k : 0 < t
    refine ⟨√(s/(s+t)),⟨by positivity,?_⟩,?_⟩
    --> ⊢ √(s / (s + t)) < 1
    · rw [sqrt_lt' one_pos,div_lt_iff₀ (by positivity)];/-> ⊢ s < 1 ^ 2 * (s + t) -/ linarith
    --> ⊢ (fun u => s / u ^ 2 - s) √(s / (s + t)) = t
    · dsimp only;rw [sq_sqrt (by positivity)];field_simp;/-> ⊢ s + t - s = t -/ ring
 rw [←im,integral_image_eq_integral_abs_deriv_smul measurableSet_Ioo (f':=fun u=> -(2*s/u^3)),intervalIntegral.integral_of_le zero_le_one,integral_Ioc_eq_integral_Ioo,←integral_const_mul]
 --> ⊢ ∫ (x : ℝ) in Set.Ioo 0 1, |(-(2 * s / x ^ 3))| • (π * ga (s + (s / x ^ 2 - s)) d) = ∫ (a : ℝ) in Set.Ioo 0 1, 2 / √(π * s) * rexp (-(d / s) * a ^ 2) ∂volume
 · refine setIntegral_congr_fun measurableSet_Ioo fun u ⟨a,_⟩=>?_
   --> u : ℝ;  x✝ : u ∈ Set.Ioo 0 1;  a : 0 < u;  right✝ : u < 1
   --> ⊢ |(-(2 * s / u ^ 3))| • (π * ga (s + (s / u ^ 2 - s)) d) = 2 / √(π * s) * rexp (-(d / s) * u ^ 2)
   simp only [ga,add_sub_cancel,abs_neg,smul_eq_mul]
   --> ⊢ |2 * s / u ^ 3| * (π * (rexp (-d / (s / u ^ 2)) / √(π * (s / u ^ 2)) ^ 3)) = …
   rw [abs_of_pos (by positivity),←mul_div_assoc π s,sqrt_div (by positivity),sqrt_sq a.le]
   --> ⊢ 2 * s / u ^ 3 * (π * (rexp (-d / (s / u ^ 2)) / (√(π * s) / u) ^ 3)) = 2 / √(π * s) * rexp (-(d / s) * u ^ 2)
   field_simp;/-> ⊢ s * π = √(s * π) ^ 2 -/ rw [sq_sqrt (by positivity)]
 --> ⊢ ∀ x ∈ Set.Ioo 0 1, HasDerivWithinAt (fun u => s / u ^ 2 - s) (-(2 * s / x ^ 3)) (Set.Ioo 0 1) x
 · rintro u ⟨a,_⟩
   --> u : ℝ;  a : 0 < u;  right✝ : u < 1
   --> ⊢ HasDerivWithinAt (fun u => s / u ^ 2 - s) (-(2 * s / u ^ 3)) (Set.Ioo 0 1) u
   exact ((((hasDerivAt_const u s).div (hasDerivAt_pow 2 u) (by positivity)).sub_const s).congr_deriv (by norm_num;field_simp)).hasDerivWithinAt
 --> ⊢ Set.InjOn (fun u => s / u ^ 2 - s) (Set.Ioo 0 1)
 · rintro u ⟨a,_⟩ v ⟨b,_⟩ e
   --> u : ℝ;  a : 0 < u;  right✝¹ : u < 1;  v : ℝ;  b : 0 < v;  right✝ : v < 1
   --> e : (fun u => s / u ^ 2 - s) u = (fun u => s / u ^ 2 - s) v  ⊢ u = v
   simp only [sub_left_inj] at e;field_simp at e;/-> e : v ^ 2 = u ^ 2 -/ nlinarith
lemma coul {α:Type} [MeasurableSpace α] {μ:Measure α} [SFinite μ] {f r:α→ℝ} {s d} (h:0 < s) (mf:Measurable f) (mr:Measurable r) (p:∀x,0 ≤ f x) (q:∀ᵐx ∂μ,0 < r x)
 (H:∀t>0,HI μ (fun x=>f x*ga t (r x^2)) (ga (s+t) d)):HI μ (fun x=>f x*(1/r x)) (kb s d) := by
 let ν:Measure ℝ:=volume.restrict (Set.Ioi 0)
 have o:∀ᵐt ∂ν,0 < t:=ae_restrict_mem measurableSet_Ioi
 have I:Integrable (fun z:ℝ×α=>π*(f z.2*ga z.1 (r z.2^2))) (ν.prod μ) := by
  refine (integrable_prod_iff (Measurable.aestronglyMeasurable (by unfold ga;fun_prop))).2 ⟨o.mono fun t k=>((H t k).m π).1,(gr1 h d).1.congr (o.mono fun t k=>?_)⟩
  --> t : ℝ;  k : 0 < t
  --> ⊢ (fun t => π * ga (s + t) d) t = (fun x => ∫ (y : α), ‖π * (f (x, y).2 * ga (x, y).1 (r (x, y).2 ^ 2))‖ ∂μ) t
  dsimp only;rw [←((H t k).m π).2];congr 1;ext x
  --> x : α  ⊢ (fun x => π * (f x * ga t (r x ^ 2))) x = ‖π * (f x * ga t (r x ^ 2))‖
  exact (norm_of_nonneg (mul_nonneg pi_pos.le (mul_nonneg (p x) (gp k _).le))).symm
 have e:∀ᵐx ∂μ,∫t,π*(f x*ga t (r x^2)) ∂ν=f x*(1/r x) := q.mono fun x k=>by simp_rw [mul_left_comm π];/-> x : α;  k : 0 < r x  ⊢ ∫ (t : ℝ), f x * (π * ga t (r x ^ 2)) ∂ν = f x * (1 / r x) -/ rw [integral_const_mul,gr0 k]
 refine ⟨I.integral_prod_right.congr e,?_⟩
 --> ⊢ ∫ (x : α), (fun x => f x * (1 / r x)) x ∂μ = kb s d
 rw [←integral_congr_ae e,←integral_integral_swap I,←(gr1 h d).2]
 --> ⊢ ∫ (x : ℝ), ∫ (y : α), π * (f y * ga x (r y ^ 2)) ∂μ ∂ν = ∫ (x : ℝ) in Set.Ioi 0, (fun t => π * ga (s + t) d) x
 exact integral_congr_ae (o.mono fun t k=>((H t k).m π).2)
@[fun_prop] lemma ncon (s a):Continuous (N s a) := by unfold N ga;/-> ⊢ Continuous fun x => rexp (-‖a - x‖ ^ 2 / s) / √(π * s) ^ 3 -/ fun_prop
lemma ae1 (b:Space):∀ᵐx:Space,0<‖x-b‖ := (volume.ae_ne b).mono fun _ h=>norm_sub_pos_iff.2 h
lemma ae2:∀ᵐx:Space×Space ∂volume.prod volume,0<‖x.2-x.1‖ := (Measure.ae_prod_iff_ae_ae (measurableSet_lt (by fun_prop) (by fun_prop))).2 (.of_forall ae1)
lemma c1 {s} (h:0 < s) (a b):HI volume (fun x=>N s a x*(1/‖x-b‖)) (kb s (‖a-b‖^2)) :=
 coul h (by fun_prop) (by fun_prop) (fun _=>(gp h _).le) (ae1 b) fun t k=>(n2 h k a b).c (fun x=>by rw [nc t];rfl) rfl
lemma c2 {s t} (h:0 < s) (k:0 < t) (a b):HI (volume.prod volume) (fun x:Space×Space=>N s a x.1*N t b x.2*(1/‖x.2-x.1‖)) (kb (t+s) (‖b-a‖^2)) := by
 refine coul (by positivity) (by fun_prop) (by fun_prop) (fun _=>(mul_pos (gp h _) (gp k _)).le) ae2 fun u l=>?_
 --> u : ℝ;  l : u > 0
 --> ⊢ HI (volume.prod volume) (fun x => N s a x.1 * N t b x.2 * ga u (‖x.2 - x.1‖ ^ 2)) (ga (t + s + u) (‖b - a‖ ^ 2))
 have A x:HI volume (fun y=>N s a x*N t b y*ga u (‖y-x‖^2)) (N (t+u) b x*N s a x) := ((n2 k l b x).m (N s a x)).c (fun y=>by rw [nc u,mul_assoc];rfl) (mul_comm _ _)
 have B:=n2 (add_pos k l) h b a
 --> B : HI volume (fun x => N (t + u) b x * N s a x) (N (t + u + s) b a)
 refine (fun (I:Integrable (fun x:Space×Space=>N s a x.1*N t b x.2*ga u (‖x.2-x.1‖^2)) (volume.prod volume)) (J:Integrable (fun x:Space×Space=>N s a x.1*N t b x.2*ga u (‖x.2-x.1‖^2)) (volume.prod volume) → _)=>And.intro I (J I)) ((integrable_prod_iff (Continuous.aestronglyMeasurable (by unfold ga;fun_prop))).2 ⟨.of_forall fun x=>(A x).1,B.1.congr (.of_forall fun x=>?_)⟩) (fun I=>?_)
 swap
 --> I : Integrable (fun x => N s a x.1 * N t b x.2 * ga u (‖x.2 - x.1‖ ^ 2)) (volume.prod volume)
 --> ⊢ ∫ (x : Space × Space), … x ∂volume.prod volume = ga (t + s + u) (‖b - a‖ ^ 2)
 · rw [integral_prod _ I];simp only [fun x=>(A x).2];rw [B.2,add_right_comm];/-> ⊢ N (t + s + u) b a = ga (t + s + u) (‖b - a‖ ^ 2) -/ rfl
 --> x : Space
 --> ⊢ (fun x => N (t + u) b x * N s a x) x = (fun x => ∫ (y : Space), ‖N s a (x, y).1 * N t b (x, y).2 * ga u (‖(x, y).2 - (x, y).1‖ ^ 2)‖) x
 · dsimp only;rw [←(A x).2];congr 1;ext y
   --> y : Space
   --> ⊢ (fun y => N s a x * N t b y * ga u (‖y - x‖ ^ 2)) y = ‖N s a x * N t b y * ga u (‖y - x‖ ^ 2)‖
   exact (norm_of_nonneg (mul_pos (mul_pos (gp h _) (gp k _)) (gp l _)).le).symm
def ee (k:Fin 3):Space := EuclideanSpace.single k 1
lemma dn (x a:Space) (k):HasDerivAt (fun t:ℝ=>‖x+t•ee k-a‖^2) (2*(x k-a k)) 0 := by
 refine ((((hasDerivAt_id (0:ℝ)).smul_const (ee k)).const_add x).sub_const a).norm_sq.congr_deriv ?_
 simp [ee,EuclideanSpace.inner_single_right]
def orb (x) := ∑i∈range 24,ub i*N (us i) (Z (zz i)) x
def dt (i) (k:Fin 3) (x:Space) := ub i*N (us i) (Z (zz i)) x*(-2*(x k-Z (zz i) k)/us i)
def od (k x) := ∑i∈range 24,dt i k x
lemma dorb (x k):HasDerivAt (fun t:ℝ=>orb (x+t•ee k)) (od k x) 0 := by
 refine HasDerivAt.fun_sum fun i _=>?_
 --> i : ℕ;  x✝ : i ∈ range 24
 --> ⊢ HasDerivAt (fun t => ub i * N (us i) (Z (zz i)) (x + t • ee k)) (dt i k x) 0
 simp only [dt,nc _ (Z _)];unfold N ga
 --> ⊢ HasDerivAt (fun t => ub i * (rexp (-‖x + t • ee k - Z (zz i)‖ ^ 2 / us i) / √(π * us i) ^ 3)) (ub i * (rexp (-‖x - Z (zz i)‖ ^ 2 / us i) / √(π * us i) ^ 3) * (-2 * (x.ofLp k - (Z (zz i)).ofLp k) / us i)) 0
 exact ((((dn x _ k).fun_neg.div_const _).exp.div_const _).const_mul _).congr_deriv (by simp only [zero_smul,add_zero];/-> ⊢ ub i * (rexp (-‖x - Z (zz i)‖ ^ 2 / us i) * (-(2 * (x.ofLp k - (Z (zz i)).ofLp k)) / us i) / √(π * us i) ^ 3) = … * … -/ ring)
def rho (x) := orb x^2/no
def mu:Measure Space := volume.withDensity fun x=>.ofReal (rho x)
def att1 (x:Space) := 13*(1/‖x-Z 1.183‖)+6*(1/‖x-Z (-2.564)‖)
lemma RR:‖Z 1.183-Z (-2.564)‖=3.747 := by rw [←sq_eq_sq₀ (norm_nonneg _) (by norm_num),zd];/-> ⊢ (1.183 - -2.564) ^ 2 = 3.747 ^ 2 -/ norm_num
abbrev V:=particles.potential
lemma Ve (x:X):V x=(∑i,∑j∈Finset.Iio i,1/‖x i-x j‖)-(∑i,att1 (x i))+78/3.747 := by
 have c:(![-1,-1,-1,-1,-1,-1,-1,-1,-1,-1,-1,-1,-1,-1,-1,-1,-1,-1,-1]:Fin 19→ℝ)=fun _=> -1 := by ext i;/-> i : Fin (Nat.succ 18)  ⊢ ![-1, -1, -1, -1, -1, -1, -1, -1, -1, -1, -1, -1, -1, -1, -1, -1, -1, -1, -1] i = -1 -/ fin_cases i <;> rfl
 --> c : ![-1, -1, -1, -1, -1, -1, -1, -1, -1, -1, -1, -1, -1, -1, -1, -1, -1, -1, -1] = fun x => -1
 have n:nuclei=[(13,Z 1.183),(6,Z (-2.564))]:=rfl
 simp only [V,particles,moving,c,n,←Finset.sum_sub_distrib]
 --> ⊢ ∑ x_1, (∑ x_2 < x_1, -1 * -1 / ‖x x_1 - x x_2‖ + (List.map (fun n => -1 * n.1 / ‖x x_1 - n.2‖) [(13, Z 1.183), (6, Z (-2.564))]).sum) + nuclearRepulsion [(13, Z 1.183), (6, Z (-2.564))] = ∑ x_1, (∑ j < x_1, 1 / ‖x x_1 - x j‖ - att1 (x x_1)) + 78 / 3.747
 refine congrArg₂ _ ?_ ?_
 --> ⊢ ∑ x_1, (∑ x_2 < x_1, -1 * -1 / ‖x x_1 - x x_2‖ + (List.map (fun n => -1 * n.1 / ‖x x_1 - n.2‖) [(13, Z 1.183), (6, Z (-2.564))]).sum) = ∑ x_1, (∑ j < x_1, 1 / ‖x x_1 - x j‖ - att1 (x x_1))
 · sc;simp [att1];/-> x✝¹ : Fin 19;  x✝ : x✝¹ ∈ Finset.univ  ⊢ ∑ x_1 < x✝¹, ‖x x✝¹ - x x_1‖⁻¹ + (-13 / ‖x x✝¹ - Z 1.183‖ + -6 / ‖x x✝¹ - Z (-2.564)‖) = ∑ x_1 < x✝¹, ‖x x✝¹ - x x_1‖⁻¹ - (13 * ‖x x✝¹ - Z 1.183‖⁻¹ + 6 * ‖x x✝¹ - Z (-2.564)‖⁻¹) -/ ring
 --> ⊢ nuclearRepulsion [(13, Z 1.183), (6, Z (-2.564))] = 78 / 3.747
 · simp [nuclearRepulsion,RR];/-> ⊢ 13 * 6 / 3.747 = 78 / 3.747 -/ norm_num
def D (f:X→ℝ) (i:Fin 19) (k x) := fderiv ℝ f x (Pi.single i (ee k))
lemma Ke (f x):kinetic particles.mass f x=∑i,∑k,D f i k x^2/2 := by
 have c i:particles.mass i=1:=by fin_cases i <;> rfl
 simp only [kinetic,c,mul_one,D,ee]
lemma dD {f:X→ℝ} (h:ContDiff ℝ (⊤:ℕ∞) f) (i k x):HasDerivAt (fun t:ℝ=>f (x+t•(Pi.single i (ee k):X))) (D f i k x) 0 := (h.differentiable (by simp) x).hasFDerivAt.hasLineDerivAt _
lemma cD {f:X→ℝ} (h:ContDiff ℝ (⊤:ℕ∞) f) (i k):Continuous (D f i k) := (h.continuous_fderiv (by simp)).clm_apply continuous_const
lemma wd {α:Type} [MeasurableSpace α] {μ:Measure α} {r f:α→ℝ} {a} (m:Measurable r) (p:∀x,0 ≤ r x):HI (μ.withDensity fun x=>.ofReal (r x)) f a ↔ HI μ (fun x=>r x*f x) a := by
 unfold HI
 --> ⊢ Integrable f … ∧ (∫ (x : α), f x ∂μ.withDensity fun x => ENNReal.ofReal (r x)) = a ↔ Integrable (fun x => r x * f x) μ ∧ ∫ (x : α), (fun x => r x * f x) x ∂μ = a
 rw [integrable_withDensity_iff_integrable_smul' m.ennreal_ofReal (by simp),integral_withDensity_eq_integral_toReal_smul m.ennreal_ofReal (by simp)]
 --> ⊢ Integrable (fun x => (ENNReal.ofReal (r x)).toReal • f x) μ ∧ ∫ (x : α), (ENNReal.ofReal (r x)).toReal • f x ∂μ = a ↔ …
 simp [p]
lemma HI.mp {α β:Type} [MeasurableSpace α] [MeasurableSpace β] {μ:Measure α} {ν:Measure β} {f a g} (h:HI ν f a) (m:MeasurePreserving g μ ν):HI μ (fun x=>f (g x)) a := by
 refine ⟨m.integrable_comp_of_integrable h.1,?_⟩
 --> ⊢ ∫ (x : α), (fun x => f (g x)) x ∂μ = a
 rw [←m.map_eq] at h;/-> h : HI (Measure.map g μ) f a -/ rw [←h.2,integral_map m.aemeasurable h.1.1]
@[fun_prop] lemma so:ContDiff ℝ (⊤:ℕ∞) orb := by
 have (a:Space):ContDiff ℝ (⊤:ℕ∞) fun x=>‖a-x‖^2 := (contDiff_const.sub contDiff_id).norm_sq ℝ
 exact ContDiff.sum fun i _=>contDiff_const.mul (((this _).neg.div_const _).exp.div_const _)
@[fun_prop] lemma cr:Continuous rho := (so.continuous.pow 2).div_const _
def P (x:X) := ∏i,rho (x i)
@[fun_prop] lemma cP:Continuous P := by unfold P;/-> ⊢ Continuous fun x => ∏ i, rho (x i) -/ fun_prop
def psi (x:X) := ∏i,orb (x i)/√no
@[fun_prop] lemma sp:ContDiff ℝ (⊤:ℕ∞) psi := contDiff_prod fun i _=>by fun_prop
lemma ic {f g:X→ℝ} (h:HasCompactSupport f) (c:Continuous g) (z:∀x,f x=0 → g x=0):Integrable g := c.integrable_of_hasCompactSupport (h.mono fun x=>mt (z x))
section
variable (F:Facts)
include F
lemma op (x):0 < orb x := Finset.sum_pos' (fun i h=>have a:=F.1 i (by simpa using h);mul_nonneg a.2.1 (gp a.1 _).le) ⟨7,by simp,mul_pos F.2.1.1 (gp (F.1 7 (by simp)).1 _)⟩
lemma rp (x):0 < rho x := div_pos (pow_pos (op F x) 2) F.2.1.2
lemma Pp (x):0 < P x := Finset.prod_pos fun _ _=>rp F _
lemma vp {i j} (a:i<24) (b:j<24):0 < va i j := by have:=(F.1 i a).1;have:=(F.1 j b).1;unfold va;/-> this✝ : 0 < us i;  this : 0 < us j  ⊢ 0 < us i * us j / (us i + us j) -/ positivity
lemma re (x):rho x=no⁻¹*∑i∈range 24,∑j∈range 24,ov i j*N (va i j) (Z (ce i j)) x := by
 rw [rho,div_eq_inv_mul,sq,orb,Finset.sum_mul_sum]
 --> ⊢ no⁻¹ * ∑ i ∈ range 24, ∑ j ∈ range 24, ub i * N (us i) (Z (zz i)) x * (ub j * N (us j) (Z (zz j)) x) = …
 refine congrArg _ (Finset.sum_congr rfl fun i a=>Finset.sum_congr rfl fun j b=>?_)
 --> i : ℕ;  a : i ∈ range 24;  j : ℕ;  b : j ∈ range 24
 --> ⊢ ub i * N (us i) (Z (zz i)) x * (ub j * N (us j) (Z (zz j)) x) = ov i j * N (va i j) (Z (ce i j)) x
 have e:(us i+us j)⁻¹•(us j•Z (zz i)+us i•Z (zz j))=Z (ce i j) := by ext k;fin_cases k <;> simp [Z,ce];/-> ⊢ (us i + us j)⁻¹ * (us j * zz i) + (us i + us j)⁻¹ * (us i * zz j) = (us j * zz i + us i * zz j) / (us i + us j) -/ ring
 rw [mul_mul_mul_comm,nm (F.1 i (by simpa using a)).1 (F.1 j (by simpa using b)).1,e,N,zd,←mul_assoc];/-> ⊢ ub i * ub j * ga (us i + us j) ((zz i - zz j) ^ 2) * N (us i * us j / (us i + us j)) (Z (ce i j)) x = ov i j * N (va i j) (Z (ce i j)) x -/ rfl
lemma r0:HI volume rho 1 := ((hr 24 fun i a=>hr 24 fun j b=>(n1 (vp F a b) _).m (ov i j)).m _).c (re F) (by simp only [mul_one];/-> ⊢ 1 = no⁻¹ * ∑ x ∈ range 24, ∑ x_1 ∈ range 24, ov x x_1 -/ exact (inv_mul_cancel₀ F.2.1.2.ne').symm)
lemma r1 (z):HI volume (fun x=>rho x*(1/‖x-Z z‖)) (att z/no) := ((hr 24 fun i a=>hr 24 fun j b=>(c1 (vp F a b) (Z (ce i j)) (Z z)).m (ov i j)).m no⁻¹).c (fun x=>by simp only [re F,mul_assoc,Finset.sum_mul]) (by simp only [zd,att,div_eq_inv_mul])
lemma r2:HI (volume.prod volume) (fun x:Space×Space=>rho x.1*rho x.2*(1/‖x.2-x.1‖)) (rep/no/no) := by
 refine (((hr 24 fun i a=>hr 24 fun j b=>(hr 24 fun k c=>hr 24 fun l d=>(c2 (vp F a b) (vp F c d) (Z (ce i j)) (Z (ce k l))).m (ov k l)).m (ov i j)).m no⁻¹).m no⁻¹).c (fun x=>?_) (by simp only [zd,rep,div_eq_inv_mul])
 --> x : Space × Space
 --> ⊢ … = no⁻¹ * (no⁻¹ * ∑ i ∈ range 24, ∑ i_1 ∈ range 24, ov i i_1 * ∑ i_2 ∈ range 24, ∑ i_3 ∈ range 24, ov i_2 i_3 * (N (va i i_1) (Z (ce i i_1)) x.1 * N (va i_2 i_3) (Z (ce i_2 i_3)) x.2 * (1 / ‖x.2 - x.1‖)))
 rw [mul_assoc,re F x.1,mul_assoc];simp only [Finset.sum_mul];simp only [re F,Finset.mul_sum,Finset.sum_mul];sc;sc;sc;sc;/-> x✝⁷ : ℕ;  x✝⁶ : x✝⁷ ∈ range 24;  x✝⁵ : ℕ;  x✝⁴ : x✝⁵ ∈ range 24;  x✝³ : ℕ;  x✝² : x✝³ ∈ range 24;  x✝¹ : ℕ;  x✝ : x✝¹ ∈ range 24  ⊢ no⁻¹ * (ov x✝⁷ x✝⁵ * N (va x✝⁷ x✝⁵) (Z (ce x✝⁷ x✝⁵)) x.1 * (no⁻¹ * (ov x✝³ x✝¹ * N (va x✝³ x✝¹) (Z (ce x✝³ x✝¹)) x.2) * (1 / ‖x.2 - x.1‖))) = no⁻¹ * (no⁻¹ * (ov x✝⁷ x✝⁵ * (ov x✝³ x✝¹ * (N (va x✝⁷ x✝⁵) (Z (ce x✝⁷ x✝⁵)) x.1 * N (va x✝³ x✝¹) (Z (ce x✝³ x✝¹)) x.2 * (1 / ‖x.2 - x.1‖))))) -/ ring
lemma rk:∃T ≤ kin,HI volume (fun x=>∑k,od k x^2/2) T := by
 have H:=hr 24 fun i a=>hr 24 fun j b=>(((n2 (F.1 i a).2.2 (F.1 j b).2.2 (Z (zz i)) (Z (zz j))).m (exp (-0.000001*(zz i-zz j)^2)*ra i*ra j)).sub (n2 (F.1 i a).1 (F.1 j b).1 (Z (zz i)) (Z (zz j)))).m (ub i*ub j/us i/us j*1000000)
 have K {g a} (h:HI volume g a) (e:a=kin) (l:∀x,∑k,od k x^2/2 ≤ g x):∃T ≤ kin,HI volume (fun x=>∑k,od k x^2/2) T := by
  have I:=ofI (h.1.mono' (f:=fun x=>∑k,od k x^2/2) (Continuous.aestronglyMeasurable (by unfold od dt;fun_prop)) (.of_forall fun x=>by rw [norm_of_nonneg (by positivity)];/-> x : Space  ⊢ ∑ k, od k x ^ 2 / 2 ≤ g x -/ exact l x))
  --> I : HI volume (fun x => ∑ k, od k x ^ 2 / 2) (∫ (x : Space), ∑ k, od k x ^ 2 / 2)
  exact ⟨_,e ▸ I.le h (.of_forall l),I⟩
 refine K H (by simp only [N,zd,kin,ki]) fun x=>?_
 --> x : Space
 --> ⊢ ∑ k, od k x ^ 2 / 2 ≤ ∑ i ∈ range 24, ∑ i_1 ∈ range 24, ub i * ub i_1 / us i / us i_1 * 1000000 * (rexp (-1e-6 * (zz i - zz i_1) ^ 2) * ra i * ra i_1 * (N (sh i) (Z (zz i)) x * N (sh i_1) (Z (zz i_1)) x) - N (us i) (Z (zz i)) x * N (us i_1) (Z (zz i_1)) x)
 have e:∑k,od k x^2/2=∑i∈range 24,∑j∈range 24,∑k,dt i k x*dt j k x/2 := by
  simp only [od,sq,Finset.sum_mul_sum,Finset.sum_div];rw [Finset.sum_comm];sc;/-> x✝¹ : ℕ;  x✝ : x✝¹ ∈ range 24  ⊢ ∑ x_1, ∑ i ∈ range 24, dt x✝¹ x_1 x * dt i x_1 x / 2 = ∑ j ∈ range 24, ∑ k, dt x✝¹ k x * dt j k x / 2 -/ exact Finset.sum_comm
 rw [e];refine sle fun i a=>sle fun j b=>?_
 --> i : ℕ;  a : i < 24;  j : ℕ;  b : j < 24
 --> ⊢ ∑ k, dt i k x * dt j k x / 2 ≤ ub i * ub j / us i / us j * 1000000 * (rexp (-1e-6 * (zz i - zz j) ^ 2) * ra i * ra j * (N (sh i) (Z (zz i)) x * N (sh j) (Z (zz j)) x) - N (us i) (Z (zz i)) x * N (us j) (Z (zz j)) x)
 have S i (a:i<24) z:ra i*N (sh i) z x=N (us i) z x*exp (0.000001*‖z-x‖^2) := by
  obtain ⟨_,_,_⟩:=F.1 i a
  --> left✝¹ : 0 < us i;  left✝ : 0 ≤ ub i;  right✝ : 0 < sh i
  unfold N ga ra
  --> ⊢ √(π * sh i) ^ 3 / √(π * us i) ^ 3 * (rexp (-‖z - x‖ ^ 2 / sh i) / √(π * sh i) ^ 3) = rexp (-‖z - x‖ ^ 2 / us i) / √(π * us i) ^ 3 * rexp (1e-6 * ‖z - x‖ ^ 2)
  rw [show -‖z-x‖^2/sh i= -‖z-x‖^2/us i+0.000001*‖z-x‖^2 by rw [sh,div_div_eq_mul_div];ring,exp_add];/-> ⊢ √(π * sh i) ^ 3 / √(π * us i) ^ 3 * (rexp (-‖z - x‖ ^ 2 / us i) * rexp (1e-6 * ‖z - x‖ ^ 2) / √(π * sh i) ^ 3) = … -/ field_simp
 obtain ⟨p,_,_⟩:=F.1 i a;obtain ⟨q,_,_⟩:=F.1 j b
 --> p : 0 < us i;  left✝¹ : 0 ≤ ub i;  right✝¹ : 0 < sh i;  q : 0 < us j;  left✝ : 0 ≤ ub j
 --> right✝ : 0 < sh j
 have L:=mul_le_mul_of_nonneg_left (add_one_le_exp (-0.000001*(zz i-zz j)^2+0.000001*‖Z (zz i)-x‖^2+0.000001*‖Z (zz j)-x‖^2)) (show 0 ≤ ub i*ub j/us i/us j*1000000*N (us i) (Z (zz i)) x*N (us j) (Z (zz j)) x by unfold N ga;/-> ⊢ 0 ≤ ub i * ub j / us i / us j * 1000000 * (rexp (-‖Z (zz i) - x‖ ^ 2 / us i) / √(π * us i) ^ 3) * (rexp (-‖Z (zz j) - x‖ ^ 2 / us j) / √(π * us j) ^ 3) -/ positivity)
 --> L : ub i * ub j / us i / us j * 1000000 * N (us i) (Z (zz i)) x * N (us j) (Z (zz j)) x * (-1e-6 * (zz i - zz j) ^ 2 + 1e-6 * ‖Z (zz i) - x‖ ^ 2 + 1e-6 * ‖Z (zz j) - x‖ ^ 2 + 1) ≤ ub i * ub j / us i / us j * 1000000 * N (us i) (Z (zz i)) x * N (us j) (Z (zz j)) x * rexp (-1e-6 * (zz i - zz j) ^ 2 + 1e-6 * ‖Z (zz i) - x‖ ^ 2 + 1e-6 * ‖Z (zz j) - x‖ ^ 2)
 rw [mul_assoc (exp _),mul_assoc (exp _),mul_mul_mul_comm (ra i),S i a,S j b]
 --> ⊢ ∑ k, dt i k x * dt j k x / 2 ≤ ub i * ub j / us i / us j * 1000000 * (rexp (-1e-6 * (zz i - zz j) ^ 2) * (N (us i) (Z (zz i)) x * rexp (1e-6 * ‖Z (zz i) - x‖ ^ 2) * (N (us j) (Z (zz j)) x * rexp (1e-6 * ‖Z (zz j) - x‖ ^ 2))) - …)
 have z t:Z t 0=0∧Z t 1=0∧Z t 2=t:=⟨rfl,rfl,rfl⟩
 simp only [exp_add,dt,Fin.sum_univ_three,ns,PiLp.sub_apply,z] at L ⊢
 --> L : … * (-1e-6 * (zz i - zz j) ^ 2 + 1e-6 * ((0 - x.ofLp 0) ^ 2 + (0 - x.ofLp 1) ^ 2 + (zz i - x.ofLp 2) ^ 2) + 1e-6 * ((0 - x.ofLp 0) ^ 2 + (0 - x.ofLp 1) ^ 2 + (zz j - x.ofLp 2) ^ 2) + 1) ≤ … * (rexp (-1e-6 * (zz i - zz j) ^ 2) * rexp (1e-6 * ((0 - x.ofLp 0) ^ 2 + (0 - x.ofLp 1) ^ 2 + (zz i - x.ofLp 2) ^ 2)) * rexp (1e-6 * ((0 - x.ofLp 0) ^ 2 + (0 - x.ofLp 1) ^ 2 + (zz j - x.ofLp 2) ^ 2)))
 --> ⊢ (long)
 linear_combination L
lemma ms {s} (h:MeasurableSet s):mu s=.ofReal (∫x in s,rho x) := by
 rw [mu,withDensity_apply _ h,ofReal_integral_eq_lintegral_ofReal (r0 F).1.restrict (.of_forall fun x=>(rp F x).le)]
lemma prob:IsProbabilityMeasure mu := ⟨by simp [ms F .univ,(r0 F).2]⟩
lemma pe:Measure.pi (fun _:Fin 19=>mu)=volume.withDensity fun x=>.ofReal (P x) := by
 have:=prob F
 --> this : IsProbabilityMeasure mu
 refine Measure.pi_eq fun s h=>?_
 --> s : Fin 19 → Set Space;  h : ∀ (i : Fin 19), MeasurableSet (s i)
 --> ⊢ (volume.withDensity fun x => ENNReal.ofReal (P x)) (Set.univ.pi s) = ∏ i, mu (s i)
 have I:Integrable P:=Integrable.fintype_prod fun _=>(r0 F).1
 rw [withDensity_apply _ (.univ_pi h),←ofReal_integral_eq_lintegral_ofReal I.restrict (.of_forall fun x=>(Pp F x).le),volume_pi,Measure.restrict_pi_pi]
 --> ⊢ ENNReal.ofReal (∫ (x : X), P x ∂Measure.pi fun i => volume.restrict (s i)) = ∏ i, mu (s i)
 unfold P
 --> ⊢ ENNReal.ofReal (∫ (x : X), ∏ i, rho (x i) ∂Measure.pi fun i => volume.restrict (s i)) = ∏ i, mu (s i)
 rw [integral_fintype_prod_eq_prod (fun _=>rho),ENNReal.ofReal_prod_of_nonneg fun _ _=>integral_nonneg fun x=>(rp F x).le]
 --> ⊢ ∏ i, ENNReal.ofReal (∫ (x : Space) in s i, rho x ∂volume) = ∏ i, mu (s i)
 simp only [ms F (h _)]
lemma toP {f a} (h:HI (Measure.pi fun _:Fin 19=>mu) f a):HI volume (fun x=>P x*f x) a := (wd cP.measurable fun x=>(Pp F x).le).1 (pe F ▸ h)
lemma m1 {f:Space→ℝ} {a} (h:HI volume (fun x=>rho x*f x) a) (i):HI volume (fun x=>P x*f (x i)) a := by
 have:=prob F
 --> this : IsProbabilityMeasure mu
 exact toP F (((wd cr.measurable fun x=>(rp F x).le).2 h).mp (measurePreserving_eval (fun _=>mu) i))
lemma mp2 {i j:Fin 19} (h:j≠i):MeasurePreserving (fun x:X=>(x j,x i)) (Measure.pi fun _=>mu) ((volume.prod volume).withDensity fun x=>.ofReal (rho x.1*rho x.2)) := by
 have:=prob F
 --> this : IsProbabilityMeasure mu
 refine ⟨by fun_prop,?_⟩
 --> ⊢ Measure.map (fun x => (x j, x i)) (Measure.pi fun x => mu) = (volume.prod volume).withDensity …
 have I:=(ProbabilityTheory.iIndepFun_pi (μ:=fun _:Fin 19=>mu) (X:=fun _ x=>x) fun _=>aemeasurable_id).indepFun h
 --> I : ProbabilityTheory.IndepFun (fun ω => ω j) (fun ω => ω i) (Measure.pi fun x => mu)
 rw [(ProbabilityTheory.indepFun_iff_map_prod_eq_prod_map_map (measurable_pi_apply j).aemeasurable (measurable_pi_apply i).aemeasurable).1 I]
 --> ⊢ (Measure.map (fun f => f j) (Measure.pi fun x => mu)).prod (Measure.map (fun f => f i) (Measure.pi fun x => mu)) = …
 erw [(measurePreserving_eval (fun _=>mu) i).map_eq,(measurePreserving_eval (fun _=>mu) j).map_eq]
 --> ⊢ mu.prod mu = (volume.prod volume).withDensity fun x => ENNReal.ofReal (rho x.1 * rho x.2)
 rw [mu,prod_withDensity (by fun_prop) (by fun_prop)];/-> ⊢ ((volume.prod volume).withDensity fun z => ENNReal.ofReal (rho z.1) * ENNReal.ofReal (rho z.2)) = … -/ simp only [ENNReal.ofReal_mul (rp F _).le]
lemma aed:∀ᵐx:X,∀i j,j < i→0<‖x i-x j‖ := by
 simp only [eventually_all];intro i j h
 --> i j : Fin 19;  h : j < i  ⊢ ∀ᵐ (x : X), 0 < ‖x i - x j‖
 have:=(mp2 F h.ne).quasiMeasurePreserving.ae ((withDensity_absolutelyContinuous _ _).ae_le ae2)
 --> this : ∀ᵐ (x : X) ∂Measure.pi fun x => mu, 0 < ‖(x j, x i).2 - (x j, x i).1‖
 rw [pe F,ae_withDensity_iff (by fun_prop)] at this
 --> this : ∀ᵐ (x : X), ENNReal.ofReal (P x) ≠ 0 → 0 < ‖(x j, x i).2 - (x j, x i).1‖
 exact this.mono fun x h=>h (by simpa using Pp F x)
lemma P0:HI volume P 1 := by simpa using m1 F (f:=fun _=>1) (a:=1) (by simpa using r0 F) 0
lemma PA:HI volume (fun x=>P x*∑i,att1 (x i)) (19*(13*(att 1.183/no)+6*(att (-2.564)/no))) :=
 (hsum .univ fun i _=>((m1 F (r1 F 1.183) i).m 13).add ((m1 F (r1 F (-2.564)) i).m 6)).c (fun x=>by rw [Finset.mul_sum];sc;unfold att1;ring) (by simp <;> ring)
lemma PV:HI volume (fun x=>P x*V x) (171*(rep/no/no)-19*(13*(att 1.183/no)+6*(att (-2.564)/no))+78/3.747) := by
 have a:=(wd (r:=fun x:Space×Space=>rho x.1*rho x.2) (by fun_prop) fun x=>(mul_pos (rp F _) (rp F _)).le).2 (r2 F)
 --> a : HI ((volume.prod volume).withDensity fun x => ENNReal.ofReal (rho x.1 * rho x.2)) (fun x => 1 / ‖x.2 - x.1‖) (rep / no / no)
 refine (((hsum .univ fun (i:Fin 19) _=>hsum (.Iio i) fun j h=>toP F (a.mp (mp2 F (Finset.mem_Iio.1 h).ne))).sub (PA F)).add ((P0 F).m (78/3.747))).c (fun x=>?_) ?_
 --> x : X
 --> ⊢ P x * V x = ∑ i, ∑ i_1 < i, P x * (1 / ‖(x i_1, x i).2 - (x i_1, x i).1‖) - P x * ∑ i, att1 (x i) + 78 / 3.747 * P x
 · simp only [Ve,←Finset.mul_sum];/-> ⊢ P x * (∑ i, ∑ j < i, 1 / ‖x i - x j‖ - ∑ i, att1 (x i) + 78 / 3.747) = P x * ∑ i, ∑ i_1 < i, 1 / ‖x i - x i_1‖ - P x * ∑ i, att1 (x i) + 78 / 3.747 * P x -/ ring
 --> ⊢ … + 78 / 3.747 = ∑ i, ∑ i < i, rep / no / no - 19 * (13 * (att 1.183 / no) + 6 * (att (-2.564) / no)) + 78 / 3.747 * 1
 · simp only [Finset.sum_const,Fin.card_Iio,←Finset.sum_smul,show ∑i:Fin 19,i.val=171 by decide];/-> ⊢ … = 171 • (rep / no / no) - … + 78 / 3.747 * 1 -/ simp
lemma ps (x):psi x^2=P x := by simp only [psi,P,←Finset.prod_pow,div_pow,sq_sqrt F.2.1.2.le,rho]
lemma dp (i k x):D psi i k x=psi x*(od k (x i)/orb (x i)) := by
 have:=op F (x i)
 --> this : 0 < orb (x i)
 refine (dD sp i k x).unique ((((dorb (x i) k).div_const (orb (x i))).const_mul (psi x)).congr_of_eventuallyEq (.of_forall fun t=>?_))
 --> t : ℝ
 --> ⊢ (fun t => psi (x + t • Pi.single i (ee k))) t = (fun y => psi x * (orb (x i + y • ee k) / orb (x i))) t
 simp only [psi,Fin.prod_univ_succAbove _ i,Pi.add_apply,Pi.smul_apply,Pi.single_eq_same,Pi.single_eq_of_ne (Fin.succAbove_ne _ _),smul_zero,add_zero]
 --> ⊢ orb (x i + t • ee k) / √no * ∏ x_1, orb (x (i.succAbove x_1)) / √no = (orb (x i) / √no * ∏ x_1, orb (x (i.succAbove x_1)) / √no) * (orb (x i + t • ee k) / orb (x i))
 field_simp
lemma PK:∃T ≤ kin,HI volume (kinetic particles.mass psi) (19*(T/no)) := by
 obtain ⟨T,l,h⟩:=rk F
 --> T : ℝ;  l : T ≤ kin;  h : HI volume (fun x => ∑ k, od k x ^ 2 / 2) T
 have a:HI volume (fun x=>rho x*((∑k,od k x^2/2)/orb x^2)) (T/no) := (h.m no⁻¹).c (fun x=>by have:=op F x;unfold rho;field_simp) (by ring)
 refine ⟨T,l,(hsum .univ fun i _=>m1 F a i).c (fun x=>?_) (by simp)⟩
 --> x : X  ⊢ kinetic particles.mass psi x = ∑ i, P x * ((∑ k, od k (x i) ^ 2 / 2) / orb (x i) ^ 2)
 simp only [Ke,dp F,←ps F,Finset.sum_div,Finset.mul_sum];sc;sc;/-> x✝³ : Fin 19;  x✝² : x✝³ ∈ Finset.univ;  x✝¹ : Fin 3;  x✝ : x✝¹ ∈ Finset.univ  ⊢ (psi x * (od x✝¹ (x x✝³) / orb (x x✝³))) ^ 2 / 2 = psi x ^ 2 * (od x✝¹ (x x✝³) ^ 2 / 2 / orb (x x✝³) ^ 2) -/ ring
lemma loc {f v:X→ℝ} (h:particles.IsState f) (I:Integrable fun x=>P x*v x):Integrable fun x=>v x*f x^2 := by
 have c:Continuous fun x=>f x^2/P x:=(h.1.continuous.pow 2).div cP fun x=>(Pp F x).ne'
 obtain ⟨C,b⟩:=c.bounded_above_of_compact_support (h.2.1.mono fun x=>mt fun e=>by simp [e])
 --> C : ℝ;  b : ∀ (x : X), ‖f x ^ 2 / P x‖ ≤ C
 exact (I.bdd_mul c.aestronglyMeasurable (.of_forall b)).congr (.of_forall fun x=>by have:=Pp F x;dsimp only;/-> x : X;  this : 0 < P x  ⊢ f x ^ 2 / P x * (P x * v x) = v x * f x ^ 2 -/ field_simp)
omit F in
lemma dct {f:ℝ→X→ℝ} {b:X→ℝ} (I:Integrable b) (m:∀t,Measurable (f t)) (l:∀t,|t|≤1→∀ᵐx,|f t x|≤b x) (c:∀ᵐx,ContinuousAt (f · x) 0):ContinuousAt (fun t=>∫x,f t x) 0 :=
 continuousAt_of_dominated (.of_forall fun t=>(m t).aestronglyMeasurable) ((eventually_abs_sub_lt (0:ℝ) one_pos).mono fun t h=>l t (by simpa using h.le)) I c
lemma upper:∃f,particles.IsState f∧particles.energy f< -622.016 := by
 obtain ⟨c,sm,cs,c0,sy⟩:∃c:X→ℝ,ContDiff ℝ (⊤:ℕ∞) c∧HasCompactSupport c∧c 0=1∧∀(e:Equiv.Perm (Fin 19)) (x:X),c (x∘e)=c x := by
  let b:ContDiffBump (0:Space):=⟨1,2,one_pos,one_lt_two⟩
  refine ⟨fun x=>∏i,b (x i),contDiff_prod fun i _=>b.contDiff.comp (by fun_prop),.intro (isCompact_univ_pi fun _=>b.hasCompactSupport) fun x h=>?_,?_,fun e x=>Equiv.prod_comp e fun i=>b (x i)⟩
  --> x : X;  h : x ∉ Set.univ.pi fun x => tsupport ↑b  ⊢ ∏ i, ↑b (x i) = 0
  · by_contra n;/-> n : ¬∏ i, ↑b (x i) = 0  ⊢ False -/ exact h fun i _=>subset_tsupport _ (Finset.prod_ne_zero_iff.1 n i (by simp))
  --> ⊢ (fun x => ∏ i, ↑b (x i)) 0 = 1
  · exact Finset.prod_eq_one fun i _=>b.one_of_mem_closedBall (by simp [b])
 have k1:=sm.continuous;have k2:=sp.continuous;have k3:=cD sm;have k4:=cD sp
 --> k1 : Continuous c;  k2 : Continuous psi;  k3 : ∀ (i : Fin 19) (k : Fin 3), Continuous (D c i k)
 --> k4 : ∀ (i : Fin 19) (k : Fin 3), Continuous (D psi i k)
 have mv:Measurable V:=by rw [funext Ve];unfold att1;/-> ⊢ Measurable fun x => ∑ i, ∑ j < i, 1 / ‖x i - x j‖ - ∑ i, (13 * (1 / ‖x i - Z 1.183‖) + 6 * (1 / ‖x i - Z (-2.564)‖)) + 78 / 3.747 -/ fun_prop
 have bd {g:X→ℝ} (a:Continuous g) (b:HasCompactSupport g):∃C,∀x,g x^2 ≤ C := by
  obtain ⟨C,h⟩:=a.bounded_above_of_compact_support b
  --> C : ℝ;  h : ∀ (x : X), ‖g x‖ ≤ C
  exact ⟨C^2,fun x=>by simpa using pow_le_pow_left₀ (norm_nonneg _) (h x) 2⟩
 obtain ⟨C,hC⟩:=bd k1 cs
 --> C : ℝ;  hC : ∀ (x : X), c x ^ 2 ≤ C
 choose B hB using fun i k=>bd (k3 i k) (cs.fderiv_apply ℝ _)
 --> B : Fin 19 → Fin 3 → ℝ;  hB : ∀ (i : Fin 19) (k : Fin 3) (x : X), D c i k x ^ 2 ≤ B i k
 obtain ⟨T,l,K⟩:=PK F
 --> T : ℝ;  l : T ≤ kin;  K : HI volume (kinetic particles.mass psi) (19 * (T / no))
 let d (t:ℝ) i k (x:X):=t*D c i k (t•x)*psi x+c (t•x)*D psi i k x
 let E (t:ℝ):=∫x,(∑i,∑k,d t i k x^2/2)+c (t•x)^2*(P x*V x)
 let M (t:ℝ):=∫x,c (t•x)^2*P x
 have ab y (v:ℝ):|c y^2*v|≤C*|v| := by rw [abs_mul,abs_sq];gcongr;/-> ⊢ c y ^ 2 ≤ C -/ exact hC _
 have cm:ContinuousAt M 0:=dct ((P0 F).1.abs.const_mul C) (fun t=>by fun_prop) (fun t _=>.of_forall fun x=>ab _ _) (.of_forall fun x=>by fun_prop)
 have cE:ContinuousAt E 0 := by
  refine dct (b:=fun x=>((∑i,∑k,B i k)*P x+2*C*kinetic particles.mass psi x)+C*|P x*V x|) ((((P0 F).m _).add (K.m (2*C))).1.add ((PV F).1.abs.const_mul C)) (fun t=>by dsimp only [d];fun_prop) (fun t h=>.of_forall fun x=>(abs_add_le _ _).trans (add_le_add ?_ (ab _ _))) (.of_forall fun x=>Continuous.continuousAt (by dsimp only [d];/-> x : X  ⊢ Continuous fun x_1 => ∑ i, ∑ k, (x_1 * D c i k (x_1 • x) * psi x + c (x_1 • x) * D psi i k x) ^ 2 / 2 + c (x_1 • x) ^ 2 * (P x * V x) -/ fun_prop))
  --> t : ℝ;  h : |t| ≤ 1;  x : X
  --> ⊢ |∑ i, ∑ k, d t i k x ^ 2 / 2| ≤ (∑ i, ∑ k, B i k) * P x + 2 * C * kinetic particles.mass psi x
  rw [abs_of_nonneg (by positivity)]
  --> ⊢ ∑ i, ∑ k, d t i k x ^ 2 / 2 ≤ (∑ i, ∑ k, B i k) * P x + 2 * C * kinetic particles.mass psi x
  simp only [Ke,Finset.sum_mul,Finset.mul_sum,←Finset.sum_add_distrib,←ps F,d]
  --> ⊢ ∑ x_1, ∑ x_2, (t * D c x_1 x_2 (t • x) * psi x + c (t • x) * D psi x_1 x_2 x) ^ 2 / 2 ≤ ∑ x_1, ∑ x_2, (B x_1 x_2 * psi x ^ 2 + 2 * C * (D psi x_1 x_2 x ^ 2 / 2))
  refine Finset.sum_le_sum fun i _=>Finset.sum_le_sum fun k _=>?_
  --> i : Fin 19;  x✝¹ : i ∈ Finset.univ;  k : Fin 3;  x✝ : k ∈ Finset.univ
  --> ⊢ (t * D c i k (t • x) * psi x + c (t • x) * D psi i k x) ^ 2 / 2 ≤ B i k * psi x ^ 2 + 2 * C * (D psi i k x ^ 2 / 2)
  have a:=(mul_le_of_le_one_left (sq_nonneg _) ((sq_le_one_iff_abs_le_one t).2 h)).trans (hB i k (t•x))
  --> a : t ^ 2 * D c i k (t • x) ^ 2 ≤ B i k
  linear_combination psi x^2*a+D psi i k x^2*hC (t•x)+sq_nonneg (t*D c i k (t•x)*psi x-c (t•x)*D psi i k x)/2
 have m0:M 0=1:=by simp [M,c0,(P0 F).2]
 have e0:E 0/M 0< -622.016 := by
  simp only [m0,E,d,zero_smul,c0,zero_mul,zero_add,one_mul,one_pow,←Ke,div_one]
  --> ⊢ ∫ (x : X), kinetic particles.mass psi x + P x * V x < -622.016
  rw [(K.add (PV F)).2]
  --> ⊢ 19 * (T / no) + (171 * (rep / no / no) - 19 * (13 * (att 1.183 / no) + 6 * (att (-2.564) / no)) + 78 / 3.747) < -622.016
  linarith [F.2.2.2.2.2.2.2.2.1,div_le_div_of_nonneg_right l F.2.1.2.le]
 obtain ⟨t,tp,a,b⟩:=(((cE.div cm (by simp [m0])).eventually (gt_mem_nhds e0)).and (cm.eventually (lt_mem_nhds (show 0 < M 0 by simp [m0])))).exists_gt
 --> t : ℝ;  tp : 0 < t;  a : (E / M) t < -622.016;  b : 0 < M t
 let f (x:X):=c (t•x)*psi x/√(M t)
 have sf:ContDiff ℝ (⊤:ℕ∞) f:=by dsimp only [f];/-> ⊢ ContDiff ℝ ↑⊤ fun x => c (t • x) * psi x / √(M t) -/ fun_prop
 have df i k x:D f i k x=d t i k x/√(M t) := by
  have q:=HasLineDerivAt.smul (dD sm i k (t•x)) t
  --> q : HasLineDerivAt ℝ c (t • D c i k (t • x)) (t • x) (t • Pi.single i (ee k))
  have q':HasDerivAt (fun s:ℝ=>c (t•(x+s•(Pi.single i (ee k):X)))) (t*D c i k (t•x)) 0 := q.congr_of_eventuallyEq (.of_forall fun _=>rfl) |> fun q=>by simpa only [HasLineDerivAt,smul_add,smul_smul,smul_eq_mul,mul_comm] using q
  exact ((dD sf i k x).unique ((q'.mul (dD sp i k x)).div_const _)).trans (by simp [d])
 refine ⟨f,⟨sf,(cs.comp_smul tp.ne').mono fun x=>mt fun e=>by simp only [] at e;simp [f,e],fun i j _ _ x=>?_,?_⟩,lt_of_eq_of_lt ?_ a⟩
 --> i j : Fin 19;  x✝¹ : i ≠ j
 --> x✝ : ![0, 0, 0, 0, 0, 0, 0, 0, 0, 0, 0, 0, 0, 0, 0, 0, 0, 0, 0] i = ![0, 0, 0, 0, 0, 0, 0, 0, 0, 0, 0, 0, 0, 0, 0, 0, 0, 0, 0] j
 --> x : Fin 19 → Space
 --> ⊢ f (x ∘ ⇑(Equiv.swap i j)) = if ![0, 0, 0, 0, 0, 0, 0, 0, 0, 0, 0, 0, 0, 0, 0, 0, 0, 0, 0] i ∈ [0] then f x else -f x
 · rw [if_pos (by clear * -;revert i;/-> ⊢ ∀ (i : Fin 19), ![0, 0, 0, 0, 0, 0, 0, 0, 0, 0, 0, 0, 0, 0, 0, 0, 0, 0, 0] i ∈ [0] -/ decide)]
   --> ⊢ f (x ∘ ⇑(Equiv.swap i j)) = f x
   exact congrArg (·/√(M t)) (congrArg₂ (·*·) (sy _ (t•x)) (Equiv.prod_comp (Equiv.swap i j) fun i=>orb (x i)/√no))
 --> ⊢ ∫ (x : Fin 19 → Space), f x ^ 2 = 1
 · simp only [f,div_pow,mul_pow,ps F,sq_sqrt b.le,integral_div];/-> ⊢ (∫ (a : Fin 19 → Space), c (t • a) ^ 2 * P a) / M t = 1 -/ exact div_self b.ne'
 --> ⊢ particles.energy f = (E / M) t
 · refine Eq.trans ?_ (integral_div _ _)
   --> ⊢ particles.energy f = ∫ (a : X), (∑ i, ∑ k, d t i k a ^ 2 / 2 + c (t • a) ^ 2 * (P a * V a)) / M t
   refine integral_congr_ae (.of_forall fun x=>?_)
   --> x : Fin 19 → Space
   --> ⊢ (fun x => kinetic particles.mass f x + particles.potential x * f x ^ 2) x = (fun a => …) x
   simp only [Ke,df];simp only [f,div_pow,mul_pow,ps F,sq_sqrt b.le,←Finset.sum_div,V];/-> ⊢ (∑ i, ∑ i_1, d t i i_1 x ^ 2) / M t / 2 + particles.potential x * (c (t • x) ^ 2 * P x / M t) = ((∑ i, ∑ i_1, d t i i_1 x ^ 2) / 2 + c (t • x) ^ 2 * (P x * particles.potential x)) / M t -/ ring
end
lemma psdN {ι κ:Type} (A:Finset ι) (B:Finset κ) (g:ι→ℝ) (x:ι→Space) (c s:κ→ℝ) (z:κ→Space) {t} (h:0 < t) (p:∀j∈B,0 < s j):
 2*(∑i∈A,g i*∑j∈B,c j*N (t+s j) (x i) (z j))≤(∑i∈A,∑j∈A,g i*g j*N t (x i) (x j))+∑i∈B,∑j∈B,c i*c j*N (t+s i+s j) (z i) (z j) := by
 have k:=half_pos h
 --> k : 0 < t / 2
 have q j b:=add_pos k (p j b)
 --> q : ∀ j ∈ B, 0 < t / 2 + s j
 have a:=hsum A fun i _=>hsum A fun j _=>(n2 k k (x i) (x j)).m (g i*g j)
 --> a : HI volume (fun x_1 => ∑ i ∈ A, ∑ i_1 ∈ A, g i * g i_1 * (N (t / 2) (x i) x_1 * N (t / 2) (x i_1) x_1)) (∑ i ∈ A, ∑ i_1 ∈ A, g i * g i_1 * N (t / 2 + t / 2) (x i) (x i_1))
 have b:=hsum A fun i _=>hsum B fun j b=>(n2 k (q j b) (x i) (z j)).m (g i*c j)
 --> b : HI volume (fun x_1 => ∑ i ∈ A, ∑ i_1 ∈ B, g i * c i_1 * (N (t / 2) (x i) x_1 * N (t / 2 + s i_1) (z i_1) x_1)) (∑ i ∈ A, ∑ i_1 ∈ B, g i * c i_1 * N (t / 2 + (t / 2 + s i_1)) (x i) (z i_1))
 have d:=hsum B fun i a=>hsum B fun j b=>(n2 (q i a) (q j b) (z i) (z j)).m (c i*c j)
 --> d : HI volume (fun x => ∑ i ∈ B, ∑ i_1 ∈ B, c i * c i_1 * (N (t / 2 + s i) (z i) x * N (t / 2 + s i_1) (z i_1) x)) (∑ i ∈ B, ∑ i_1 ∈ B, c i * c i_1 * N (t / 2 + s i + (t / 2 + s i_1)) (z i) (z i_1))
 have L:=(b.m 2).le (a.add d) (.of_forall fun y=>by
  --> y : Space
  --> ⊢ 2 * ∑ i ∈ A, ∑ i_1 ∈ B, g i * c i_1 * (N (t / 2) (x i) y * N (t / 2 + s i_1) (z i_1) y) ≤ ∑ i ∈ A, ∑ i_1 ∈ A, g i * g i_1 * (N (t / 2) (x i) y * N (t / 2) (x i_1) y) + ∑ i ∈ B, ∑ i_1 ∈ B, c i * c i_1 * (N (t / 2 + s i) (z i) y * N (t / 2 + s i_1) (z i_1) y)
  simp only [mul_mul_mul_comm (g _) (g _),mul_mul_mul_comm (g _) (c _),mul_mul_mul_comm (c _) (c _),←Finset.sum_mul_sum]
  --> ⊢ 2 * ((∑ i ∈ A, g i * N (t / 2) (x i) y) * ∑ j ∈ B, c j * N (t / 2 + s j) (z j) y) ≤ (∑ i ∈ A, g i * N (t / 2) (x i) y) * ∑ i ∈ A, g i * N (t / 2) (x i) y + (∑ j ∈ B, c j * N (t / 2 + s j) (z j) y) * ∑ j ∈ B, c j * N (t / 2 + s j) (z j) y
  exact (fun u v:ℝ=>(by nlinarith [sq_nonneg (u-v)]:2*(u*v) ≤ u*u+v*v)) _ _)
 --> L : 2 * ∑ i ∈ A, ∑ i_1 ∈ B, g i * c i_1 * N (t / 2 + (t / 2 + s i_1)) (x i) (z i_1) ≤ ∑ i ∈ A, ∑ i_1 ∈ A, g i * g i_1 * N (t / 2 + t / 2) (x i) (x i_1) + ∑ i ∈ B, ∑ i_1 ∈ B, c i * c i_1 * N (t / 2 + s i + (t / 2 + s i_1)) (z i) (z i_1)
 simp only [show ∀u v,t/2+u+(t/2+v)=t+u+v by intros;ring] at L
 --> L : … ≤ … + ∑ x ∈ B, ∑ x_1 ∈ B, c x * c x_1 * N (t + s x + s x_1) (z x) (z x_1)
 simpa only [←add_assoc,add_halves,Finset.mul_sum,mul_assoc] using L
lemma tri (f:Fin 19 → Fin 19→ℝ) (h:∀i j,f i j=f j i):∑i,∑j,f i j=2*(∑i,∑j∈Finset.Iio i,f i j)+∑i,f i i := …  -- left out, as it's much like another proof
lemma gan {t l r:ℝ} (h:0 < t) (a:0 ≤ l) (b:l ≤ r):ga t (r^2) ≤ ga t (l^2) := by unfold ga;/-> ⊢ rexp (-r ^ 2 / t) / √(π * t) ^ 3 ≤ rexp (-l ^ 2 / t) / √(π * t) ^ 3 -/ gcongr
lemma grid {r:ℝ} (h:0 ≤ r) (k:r<400):∃i<400000,0 ≤ gr i∧gr i ≤ r∧r ≤ gr (i+1) := by
 have H n:r < gr n→∃i < n,0 ≤ gr i∧gr i ≤ r∧r ≤ gr (i+1) := by
  induction n with
  --> ⊢ r < gr 0 → ∃ i < 0, 0 ≤ gr i ∧ gr i ≤ r ∧ r ≤ gr (i + 1)
  | zero=>simp [gr,h]
  | succ n I=>
   --> I : r < gr n → ∃ i < n, 0 ≤ gr i ∧ gr i ≤ r ∧ r ≤ gr (i + 1)
   --> ⊢ r < gr (n + 1) → ∃ i < n + 1, 0 ≤ gr i ∧ gr i ≤ r ∧ r ≤ gr (i + 1)
   intro a;by_cases b:r < gr n
   --> a : r < gr (n + 1);  b : r < gr n
   · obtain ⟨i,c,d⟩:=I b;/-> i : ℕ;  c : i < n;  d : 0 ≤ gr i ∧ gr i ≤ r ∧ r ≤ gr (i + 1) -/ exact ⟨i,by omega,d⟩
   --> a : r < gr (n + 1);  b : ¬r < gr n
   · exact ⟨n,by omega,sq_nonneg _,not_lt.1 b,a.le⟩
 exact H _ (by norm_num [gr,k])
def S (d:ℝ) (a x:Space):=√(‖x-a‖^2+d^2)
lemma Sp {d} (h:0 < d) (a x):0 < S d a x := by unfold S;positivity
lemma Sl (d a x):‖x-a‖≤S d a x := le_sqrt_of_sq_le (by nlinarith)
def pp (n a:ℕ) (r:ℝ):=∑j∈range 40,co a j*exp (-al j*r)*al j^n
lemma p0 (a r):ph a r=pp 0 a r := by simp [ph,pp]
def q1 (d a z) (k:Fin 3) (x:Space):= -pp 1 a (S d z x)*((x k-z k)/S d z x)
def q2 (d a z) (k:Fin 3) (x:Space):=(pp 2 a (S d z x)+pp 1 a (S d z x)/S d z x)*((x k-z k)/S d z x)^2-pp 1 a (S d z x)/S d z x
lemma dS {d} (h:0 < d) (z x k):HasDerivAt (fun t:ℝ=>S d z (x+t•ee k)) ((x k-z k)/S d z x) 0 :=
 (((dn x z k).add_const (d^2)).sqrt (by positivity)).congr_deriv (by simp only [zero_smul,add_zero,S];field_simp)
lemma dpp {d} (h:0 < d) (n a z x k):HasDerivAt (fun t:ℝ=>pp n a (S d z (x+t•ee k))) (-pp (n+1) a (S d z x)*((x k-z k)/S d z x)) 0 :=
 (HasDerivAt.fun_sum fun j _=>(((dS h z x k).const_mul (-al j)).exp.const_mul (co a j)).mul_const (al j^n)).congr_deriv (by simp only [zero_smul,add_zero,pp,←Finset.sum_neg_distrib,Finset.sum_mul];sc;/-> x✝ : x✝¹ ∈ range 40  ⊢ co a x✝¹ * (rexp (-al x✝¹ * S d z x) * (-al x✝¹ * ((x.ofLp k - z.ofLp k) / S d z x))) * al x✝¹ ^ n = -(co a x✝¹ * rexp (-al x✝¹ * S d z x) * al x✝¹ ^ (n + 1)) * ((x.ofLp k - z.ofLp k) / S d z x) -/ ring)
lemma dq {d} (h:0 < d) (a z x k):HasDerivAt (fun t:ℝ=>q1 d a z k (x+t•ee k)) (q2 d a z k x) 0 := by
 have l:HasDerivAt (fun t:ℝ=>(x+t•ee k) k-z k) 1 0:=by simpa [ee] using (hasDerivAt_id' (0:ℝ)).const_add (x k)
 have:=Sp h z x
 --> this : 0 < S d z x
 exact ((dpp h 1 a z x k).fun_neg.fun_mul (l.fun_div (dS h z x k) (Sp h _ _).ne')).congr_deriv (by simp only [zero_smul,add_zero,q2];field_simp;/-> ⊢ pp (1 + 1) a (S d z x) * (x.ofLp k - z.ofLp k) ^ 2 * S d z x + -(pp 1 a (S d z x) * (S d z x ^ 2 - (x.ofLp k - z.ofLp k) ^ 2)) = (x.ofLp k - z.ofLp k) ^ 2 * (pp (1 + 1) a (S d z x) * S d z x + pp 1 a (S d z x)) - S d z x ^ 2 * pp 1 a (S d z x) -/ ring)
lemma barta {f g w:X→ℝ} (h:particles.IsState f) (i k) (cg:Continuous g) (cw:Continuous w) (d:∀x,HasLineDerivAt ℝ g (w x-g x^2) x (Pi.single i (ee k))):∃a≥0,HI volume (fun x=>D f i k x^2/2+w x/2*f x^2) a := by
 have c:=h.1.continuous;have c':=cD h.1 i k
 --> c : Continuous f;  c' : Continuous (D f i k)
 have A:Integrable fun x=>(w x-g x^2)*f x^2:=ic h.2.1 (by fun_prop) (by simp +contextual)
 have B:Integrable fun x=>g x*(2*f x*D f i k x):=ic h.2.1 (by fun_prop) (by simp +contextual)
 have C:Integrable fun x=>g x*f x^2:=ic h.2.1 (by fun_prop) (by simp +contextual)
 have E:Integrable fun x=>w x/2*f x^2:=ic h.2.1 (by fun_prop) (by simp +contextual)
 have G:Integrable fun x=>D f i k x^2/2:=ic (f:=D f i k) (h.2.1.fderiv_apply ℝ _) (by fun_prop) (by simp +contextual)
 have e:∫x,g x*(2*f x*D f i k x)= -∫x,(w x-g x^2)*f x^2:=integral_bilinear_hasLineDerivAt_right_eq_neg_left_of_integrable (B:=ContinuousLinearMap.mul ℝ ℝ) A B C (fun x _=>d x) (fun x _=>((dD h.1 i k x).fun_pow 2).congr_deriv (by simp))
 have I:=(ofI G).add (ofI E)
 --> I : HI volume (fun x => D f i k x ^ 2 / 2 + w x / 2 * f x ^ 2) ((∫ (x : X), D f i k x ^ 2 / 2) + ∫ (x : X), w x / 2 * f x ^ 2)
 have:=((ofI A).add (ofI B)).le (I.m 2) (.of_forall fun x=>by nlinarith [sq_nonneg (D f i k x-g x*f x)])
 --> this : (∫ (x : X), (w x - g x ^ 2) * f x ^ 2) + ∫ (x : X), g x * (2 * f x * D f i k x) ≤ 2 * ((∫ (x : X), D f i k x ^ 2 / 2) + ∫ (x : X), w x / 2 * f x ^ 2)
 exact ⟨_,by linarith,I⟩
abbrev zA:=Z 1.183
abbrev zB:=Z (-2.564)
def Ph (d x):=pp 0 0 (S d zA x)+pp 0 1 (S d zB x)
def La (d k x):=(q2 d 0 zA k x+q2 d 1 zB k x)/Ph d x
def reg (d x):=13*(1/S d zA x)+6*(1/S d zB x)
def Good (a:ℕ) (r h:ℝ):=∃g:ℕ→ℝ,(∀k < nk,0 ≤ g k∧g k≤1)∧h≤∑k∈range nk,ww k*(g k*gg a k r-g k^2*ga (tt k) 0/2)
variable (F:Facts)
include F
lemma wle {r} (h:0 < r):∑k∈range nk,ww k*ga (tt k) (r^2)≤1/r := by
 obtain ⟨-,-,f,-,A,B,-⟩:=F
 --> f : ∀ k < nk, 0 < tt k ∧ 0 ≤ ww k ∧ ∀ j < 28, 0 < ss j ∧ 0 ≤ cc k j
 --> A : ∀ i < 400000, gr (i + 1) * ∑ k ∈ range nk, ww k * ga (tt k) (gr i ^ 2) ≤ 1
 --> B : ∑ k ∈ range nk, ww k * (tt k / √(π * tt k) ^ 3) ≤ 400
 rw [le_div_iff₀' h]
 --> ⊢ r * ∑ k ∈ range nk, ww k * ga (tt k) (r ^ 2) ≤ 1
 by_cases c:r<400
 --> c : r < 400
 · obtain ⟨i,a,b,c,d⟩:=grid h.le c
   --> i : ℕ;  a : i < 400000;  b : 0 ≤ gr i;  c : gr i ≤ r;  d : r ≤ gr (i + 1)
   exact (mul_le_mul d (sle fun k l=>mul_le_mul_of_nonneg_left (gan (f k l).1 b c) (f k l).2.1) (snn fun k l=>mul_nonneg (f k l).2.1 (gp (f k l).1 _).le) (by linarith)).trans (A i a)
 --> c : ¬r < 400
 · have:r^2*∑k∈range nk,ww k*ga (tt k) (r^2)≤400 := by
    rw [Finset.mul_sum];refine (sle fun k l=>?_).trans B
    --> k : ℕ;  l : k < nk  ⊢ r ^ 2 * (ww k * ga (tt k) (r ^ 2)) ≤ ww k * (tt k / √(π * tt k) ^ 3)
    obtain ⟨a,b,-⟩:=f k l
    --> a : 0 < tt k;  b : 0 ≤ ww k
    rw [mul_left_comm,ga,←mul_div_assoc (r^2)];gcongr
    --> ⊢ r ^ 2 * rexp (-r ^ 2 / tt k) ≤ tt k
    rw [neg_div,exp_neg,←div_eq_mul_inv,div_le_comm₀ (exp_pos _) a];/-> ⊢ r ^ 2 / tt k ≤ rexp (r ^ 2 / tt k) -/ linarith [add_one_le_exp (r^2/tt k)]
   exact le_of_mul_le_mul_left (by linarith) h
lemma ggn {a k} (h:a<2) (l:k < nk) (r):0 ≤ gg a k r := snn fun j b=>have f:=F.2.2.1 k l;have q:=f.2.2 (14*a+j) (by omega);mul_nonneg q.2 (gp (add_pos f.1 q.1) _).le
lemma good {a r u} (h:a<2) (p:0 ≤ r) (q:r ≤ u):Good a r (hh a u) := by
 have n k (l:k < nk):0 ≤ min 1 (gg a k u/ga (tt k) 0):=le_min zero_le_one (div_nonneg (ggn F h l _) (gp (F.2.2.1 k l).1 _).le)
 refine ⟨fun k=>min 1 (gg a k u/ga (tt k) 0),fun k l=>⟨n k l,min_le_left _ _⟩,sle fun k l=>?_⟩
 --> k : ℕ;  l : k < nk
 --> ⊢ ww k * hub (ga (tt k) 0) (gg a k u) ≤ ww k * ((fun k => min 1 (gg a k u / ga (tt k) 0)) k * gg a k r - (fun k => min 1 (gg a k u / ga (tt k) 0)) k ^ 2 * ga (tt k) 0 / 2)
 obtain ⟨t,w,f⟩:=F.2.2.1 k l
 --> t : 0 < tt k;  w : 0 ≤ ww k;  f : ∀ j < 28, 0 < ss j ∧ 0 ≤ cc k j
 exact mul_le_mul_of_nonneg_left (sub_le_sub_right (mul_le_mul_of_nonneg_left (sle fun j b=>have e:=f (14*a+j) (by omega);mul_le_mul_of_nonneg_left (gan (add_pos t e.1) p q) e.2) (n k l)) _) w
lemma ppn {a} (h:a<2) (n r):0 ≤ pp n a r := snn fun j l=>by obtain ⟨_,_⟩:=(F.2.2.2.1 a h).2 j l;/-> left✝ : 0 ≤ al j;  right✝ : 0 ≤ co a j  ⊢ 0 ≤ co a j * rexp (-al j * r) * al j ^ n -/ positivity
lemma rad {a r s t} (h:a<2) (r0:0 ≤ r) (rs:r ≤ s) (p:0 < s) (q:0 ≤ t) (R:3.747 ≤ s+t):∃H,Good a r H∧
 pp 2 a s/2-pp 1 a s/s≤(H-(13-7*a)/s-ep-mm (1-a))*pp 0 a s+pp 0 (1-a) t*(H-(13-7*a)/s+mm a) := by
 have f:=(F.2.2.2.1 a h).2
 --> f : ∀ j < 40, 0 ≤ al j ∧ 0 ≤ co a j
 have h':1-a<2:=by omega
 have n:=ppn F h' 0
 --> n : ∀ (r : ℝ), 0 ≤ pp 0 (1 - a) r
 suffices ∃H,Good a r H∧0≤(∑j∈range 40,co a j*((al j-(13-7*a)+s*(H-en a j))*exp (-al j*s)))+pp 0 (1-a) t*(s*(H+mm a)-(13-7*a)) by
  --> this : ∃ H, Good a r H ∧ 0 ≤ ∑ j ∈ range 40, co a j * ((al j - (13 - 7 * ↑a) + s * (H - en a j)) * rexp (-al j * s)) + pp 0 (1 - a) t * (s * (H + mm a) - (13 - 7 * ↑a))
  obtain ⟨H,g,l⟩:=this
  --> H : ℝ;  g : Good a r H
  --> l : 0 ≤ ∑ j ∈ range 40, co a j * ((al j - (13 - 7 * ↑a) + s * (H - en a j)) * rexp (-al j * s)) + pp 0 (1 - a) t * (s * (H + mm a) - (13 - 7 * ↑a))
  have e:(∑j∈range 40,co a j*((al j-(13-7*a)+s*(H-en a j))*exp (-al j*s)))=pp 1 a s-s/2*pp 2 a s+(s*(H-ep-mm (1-a))-(13-7*a))*pp 0 a s := by
   simp only [pp,en,Finset.mul_sum,←Finset.sum_sub_distrib,←Finset.sum_add_distrib];sc;/-> x✝ : x✝¹ ∈ range 40  ⊢ co a x✝¹ * ((al x✝¹ - (13 - 7 * ↑a) + s * (H - (al x✝¹ ^ 2 / 2 + ep + mm (1 - a)))) * rexp (-al x✝¹ * s)) = co a x✝¹ * rexp (-al x✝¹ * s) * al x✝¹ ^ 1 - s / 2 * (co a x✝¹ * rexp (-al x✝¹ * s) * al x✝¹ ^ 2) + … * (co a x✝¹ * rexp (-al x✝¹ * s) * al x✝¹ ^ 0) -/ ring
  refine ⟨H,g,?_⟩;rw [e] at l;field_simp;/-> l : 0 ≤ pp 1 a s - s / 2 * pp 2 a s + (s * (H - ep - mm (1 - a)) - (13 - 7 * ↑a)) * pp 0 a s + …  ⊢ pp 2 a s * s - 2 * pp 1 a s ≤ 2 * ((s * H - (13 - 7 * ↑a) - s * ep - s * mm (1 - a)) * pp 0 a s + pp 0 (1 - a) t * (s * H - (13 - 7 * ↑a) + s * mm a)) -/ linarith
 by_cases c:s<400
 --> c : s < 400
 · obtain ⟨i,b,_,l,u⟩:=grid p.le c
   --> i : ℕ;  b : i < 400000;  left✝ : 0 ≤ gr i;  l : gr i ≤ s;  u : s ≤ gr (i + 1)
   have m v:min (gr i*v) (gr (i+1)*v) ≤ s*v := by
    rcases le_total 0 v with k|k
    --> k : 0 ≤ v
    exacts [min_le_of_left_le (by nlinarith),min_le_of_right_le (by nlinarith)]
   refine ⟨_,good F h r0 (rs.trans u),(F.2.2.2.2.2.2.1 a h i b).trans (add_le_add (sle fun j b=>mul_le_mul_of_nonneg_left ?_ (f j b).2) ?_)⟩
   --> j : ℕ;  b : j < 40
   --> ⊢ mn (al j - (13 - 7 * ↑a) + min (gr i * (hh a (gr (i + 1)) - en a j)) (gr (i + 1) * (hh a (gr (i + 1)) - en a j))) (al j) (gr i) (gr (i + 1)) ≤ (al j - (13 - 7 * ↑a) + s * (hh a (gr (i + 1)) - en a j)) * rexp (-al j * s)
   · have z:=(f j b).1
     --> z : 0 ≤ al j
     have e v:mn v (al j) (gr i) (gr (i+1)) ≤ v*exp (-al j*s) := by
      rcases le_total 0 v with k|k
      --> k : 0 ≤ v
      exacts [min_le_of_right_le (mul_le_mul_of_nonneg_left (exp_le_exp.2 (by nlinarith)) k),min_le_of_left_le (mul_le_mul_of_nonpos_left (exp_le_exp.2 (by nlinarith)) k)]
     refine (e _).trans ?_;gcongr;/-> ⊢ … ≤ s * (hh a (gr (i + 1)) - en a j) -/ exact m _
   --> ⊢ ph (1 - a) (max 0 (3.747 - gr (i + 1))) * min 0 (min (gr i * (hh a (gr (i + 1)) + mm a)) (gr (i + 1) * (hh a (gr (i + 1)) + mm a)) - (13 - 7 * ↑a)) ≤ pp 0 (1 - a) t * (s * (hh a (gr (i + 1)) + mm a) - (13 - 7 * ↑a))
   · rw [p0]
     --> ⊢ pp 0 (1 - a) (max 0 (3.747 - gr (i + 1))) * … ≤ …
     refine (mul_le_mul_of_nonpos_right (?_:pp 0 (1-a) t≤_) (min_le_left _ _)).trans (mul_le_mul_of_nonneg_left (min_le_of_right_le (sub_le_sub_right (m _) _)) (n t))
     --> ⊢ pp 0 (1 - a) t ≤ pp 0 (1 - a) (max 0 (3.747 - gr (i + 1)))
     refine sle fun j b=>?_
     --> j : ℕ;  b : j < 40
     --> ⊢ co (1 - a) j * rexp (-al j * t) * al j ^ 0 ≤ co (1 - a) j * rexp (-al j * max 0 (3.747 - gr (i + 1))) * al j ^ 0
     obtain ⟨_,_⟩:=(F.2.2.2.1 _ h').2 j b
     --> left✝ : 0 ≤ al j;  right✝ : 0 ≤ co (1 - a) j
     have:max 0 (3.747-gr (i+1)) ≤ t:=max_le q (by linarith)
     gcongr _*exp ?_*_;/-> ⊢ -al j * t ≤ -al j * max 0 (3.747 - gr (i + 1)) -/ nlinarith
 --> c : ¬s < 400
 · obtain ⟨A,B⟩:=F.2.2.2.2.2.2.2.1 a h
   --> A : 0 ≤ 0 + mm a - 325e-4
   --> B : 0 ≤ ∑ j ∈ range 40, co a j * if al j = 0 then 0 - en a j - 325e-4 else min 0 (0 - en a j - 325e-4) * rexp (-al j * 400)
   have a0:(0:ℝ) ≤ a:=by positivity
   refine ⟨0,⟨0,by simp,by simp⟩,add_nonneg ((mul_nonneg p.le B).trans ?_) (mul_nonneg (n t) (by nlinarith))⟩
   --> ⊢ (s * ∑ j ∈ range 40, co a j * if al j = 0 then 0 - en a j - 325e-4 else min 0 (0 - en a j - 325e-4) * rexp (-al j * 400)) ≤ ∑ j ∈ range 40, co a j * ((al j - (13 - 7 * ↑a) + s * (0 - en a j)) * rexp (-al j * s))
   rw [Finset.mul_sum];refine sle fun j b=>?_
   --> j : ℕ;  b : j < 40  ⊢ s * (co a j * …) ≤ …
   obtain ⟨u,v⟩:=f j b
   --> u : 0 ≤ al j;  v : 0 ≤ co a j
   rw [mul_left_comm];refine mul_le_mul_of_nonneg_left ?_ v
   --> ⊢ (s * …) ≤ … * rexp (-al j * s)
   refine le_trans ?_ (mul_le_mul_of_nonneg_right (show s*(0-en a j-0.0325)≤_ by linarith) (exp_pos _).le)
   --> ⊢ … ≤ s * (0 - en a j - 325e-4) * rexp (-al j * s)
   rw [mul_assoc];refine mul_le_mul_of_nonneg_left ?_ p.le
   --> ⊢ (if al j = 0 then 0 - en a j - 325e-4 else …) ≤ (0 - en a j - 325e-4) * rexp (-al j * s)
   split_ifs with z
   --> z : al j = 0  ⊢ 0 - en a j - 325e-4 ≤ (0 - en a j - 325e-4) * rexp (-al j * s)
   · simp [z]
   --> z : ¬al j = 0
   --> ⊢ min 0 (0 - en a j - 325e-4) * rexp (-al j * 400) ≤ (0 - en a j - 325e-4) * rexp (-al j * s)
   · exact (mul_le_mul_of_nonpos_left (exp_le_exp.2 (by nlinarith)) (min_le_left _ _)).trans (mul_le_mul_of_nonneg_right (min_le_right _ _) (exp_pos _).le)
lemma Php (d x):0 < Ph d x := by
 obtain ⟨a,b⟩:=F.2.2.2.1 0 two_pos
 --> a : 0 < co 0 0;  b : ∀ j < 40, 0 ≤ al j ∧ 0 ≤ co 0 j
 exact add_pos_of_pos_of_nonneg (Finset.sum_pos' (fun j l=>by have:=(b j (by simpa using l)).2;positivity) ⟨0,by simp,by rw [pow_zero];positivity⟩) (ppn F one_lt_two _ _)
lemma one {d} (h:0 < d) (x):∃g:ℕ→ℝ,(∀k < nk,0 ≤ g k∧g k≤1)∧(∑k,La d k x/2)+ep+reg d x≤∑k∈range nk,ww k*(g k*(gg 0 k ‖x-zA‖+gg 1 k ‖x-zB‖)-g k^2*ga (tt k) 0/2) := by
 have R:3.747 ≤ S d zA x+S d zB x:=by linarith [Sl d zA x,Sl d zB x,norm_sub_le_norm_sub_add_norm_sub zA x zB,norm_sub_rev zA x,show ‖zA-zB‖=3.747 from RR]
 obtain ⟨A,⟨g,g1,g2⟩,a⟩:=rad F two_pos (norm_nonneg _) (Sl d zA x) (Sp h _ _) (Sp h zB x).le R
 --> A : ℝ
 --> a : pp 2 0 (S d zA x) / 2 - pp 1 0 (S d zA x) / S d zA x ≤ (A - (13 - 7 * ↑0) / S d zA x - ep - mm (1 - 0)) * pp 0 0 (S d zA x) + pp 0 (1 - 0) (S d zB x) * (A - (13 - 7 * ↑0) / S d zA x + mm 0)
 --> g : ℕ → ℝ;  g1 : ∀ k < nk, 0 ≤ g k ∧ g k ≤ 1
 --> g2 : A ≤ ∑ k ∈ range nk, ww k * (g k * gg 0 k ‖x - zA‖ - g k ^ 2 * ga (tt k) 0 / 2)
 obtain ⟨B,⟨f,f1,f2⟩,b⟩:=rad F one_lt_two (norm_nonneg _) (Sl d zB x) (Sp h _ _) (Sp h zA x).le (by linarith)
 --> B : ℝ
 --> b : pp 2 1 (S d zB x) / 2 - pp 1 1 (S d zB x) / S d zB x ≤ (B - (13 - 7 * ↑1) / S d zB x - ep - mm (1 - 1)) * pp 0 1 (S d zB x) + pp 0 (1 - 1) (S d zA x) * (B - (13 - 7 * ↑1) / S d zB x + mm 1)
 --> f : ℕ → ℝ;  f1 : ∀ k < nk, 0 ≤ f k ∧ f k ≤ 1
 --> f2 : B ≤ ∑ k ∈ range nk, ww k * (f k * gg 1 k ‖x - zB‖ - f k ^ 2 * ga (tt k) 0 / 2)
 have L a (l:a<2) z:∑k,q2 d a z k x ≤ pp 2 a (S d z x)-2*(pp 1 a (S d z x)/S d z x) := by
  have p:=Sp h z x
  --> p : 0 < S d z x
  have u:‖x-z‖^2/S d z x^2≤1:=by rw [div_le_one (by positivity)];gcongr;/-> ⊢ ‖x - z‖ ≤ S d z x -/ exact Sl _ _ _
  have:=mul_le_mul_of_nonneg_left u (add_nonneg (ppn F l 2 (S d z x)) (div_nonneg (ppn F l 1 (S d z x)) p.le))
  --> this : (pp 2 a (S d z x) + pp 1 a (S d z x) / S d z x) * (‖x - z‖ ^ 2 / S d z x ^ 2) ≤ (pp 2 a (S d z x) + pp 1 a (S d z x) / S d z x) * 1
  simp only [ns,PiLp.sub_apply,q2,Fin.sum_univ_three] at this ⊢;linear_combination this
 have:∑k,La d k x/2 ≤ A+B-ep-reg d x := by
  simp only [La,←Finset.sum_div,Finset.sum_add_distrib]
  --> ⊢ (∑ x_1, q2 d 0 zA x_1 x + ∑ x_1, q2 d 1 zB x_1 x) / Ph d x / 2 ≤ A + B - ep - reg d x
  rw [div_right_comm,div_le_iff₀ (Php F d x),Ph,reg]
  --> ⊢ … / 2 ≤ (A + B - ep - (13 * (1 / S d zA x) + 6 * (1 / S d zB x))) * (pp 0 0 (S d zA x) + pp 0 1 (S d zB x))
  norm_num only at a b
  --> a : … ≤ (A - 13 / S d zA x - ep - mm 1) * pp 0 0 (S d zA x) + pp 0 1 (S d zB x) * (A - 13 / S d zA x + mm 0)
  --> b : … ≤ (B - 6 / S d zB x - ep - mm 0) * pp 0 1 (S d zB x) + pp 0 0 (S d zA x) * (B - 6 / S d zB x + mm 1)
  linear_combination a+b+L 0 two_pos zA/2+L 1 one_lt_two zB/2
 refine ⟨fun k=>max (g k) (f k),fun k l=>⟨le_max_of_le_left (g1 k l).1,max_le (g1 k l).2 (f1 k l).2⟩,le_trans (by linarith) ((add_le_add g2 f2).trans ?_)⟩
 --> ⊢ ∑ k ∈ range nk, ww k * (g k * gg 0 k ‖x - zA‖ - g k ^ 2 * ga (tt k) 0 / 2) + ∑ k ∈ range nk, ww k * (f k * gg 1 k ‖x - zB‖ - f k ^ 2 * ga (tt k) 0 / 2) ≤ ∑ k ∈ range nk, ww k * ((fun k => max (g k) (f k)) k * (gg 0 k ‖x - zA‖ + gg 1 k ‖x - zB‖) - (fun k => max (g k) (f k)) k ^ 2 * ga (tt k) 0 / 2)
 rw [←Finset.sum_add_distrib];refine sle fun k l=>?_
 --> k : ℕ;  l : k < nk
 --> ⊢ ww k * (g k * gg 0 k ‖x - zA‖ - g k ^ 2 * ga (tt k) 0 / 2) + ww k * (f k * gg 1 k ‖x - zB‖ - f k ^ 2 * ga (tt k) 0 / 2) ≤ ww k * ((fun k => max (g k) (f k)) k * (gg 0 k ‖x - zA‖ + gg 1 k ‖x - zB‖) - (fun k => max (g k) (f k)) k ^ 2 * ga (tt k) 0 / 2)
 obtain ⟨t,w,-⟩:=F.2.2.1 k l
 --> t : 0 < tt k;  w : 0 ≤ ww k
 rw [←mul_add];refine mul_le_mul_of_nonneg_left ?_ w
 --> ⊢ g k * gg 0 k ‖x - zA‖ - g k ^ 2 * ga (tt k) 0 / 2 + … ≤ … - …
 have n (u:ℝ):=mul_nonneg (sq_nonneg u) (gp t 0).le
 --> n : ∀ (u : ℝ), 0 ≤ u ^ 2 * ga (tt k) 0
 rcases le_total (g k) (f k) with e|e
 --> e : g k ≤ f k
 · simp only [max_eq_right e];/-> ⊢ … ≤ f k * (gg 0 k ‖x - zA‖ + gg 1 k ‖x - zB‖) - f k ^ 2 * ga (tt k) 0 / 2 -/ linarith [n (g k),mul_le_mul_of_nonneg_right e (ggn F two_pos l ‖x-zA‖)]
 --> e : f k ≤ g k
 · simp only [max_eq_left e];/-> ⊢ … ≤ g k * (gg 0 k ‖x - zA‖ + gg 1 k ‖x - zB‖) - g k ^ 2 * ga (tt k) 0 / 2 -/ linarith [n (f k),mul_le_mul_of_nonneg_right e (ggn F one_lt_two l ‖x-zB‖)]
lemma pt {d} (h:0 < d) (x:X) (n:∀i j,j < i→0<‖x i-x j‖):(∑i,∑k,La d k (x i)/2)+(∑i,reg d (x i))-760.172 ≤ V x+∑i,att1 (x i) := by
 choose g a b using fun i=>one F h (x i)
 --> g : Fin 19 → ℕ → ℝ;  a : ∀ (i : Fin 19), ∀ k < nk, 0 ≤ g i k ∧ g i k ≤ 1
 --> b : ∀ (i : Fin 19), ∑ k, La d k (x i) / 2 + ep + reg d (x i) ≤ ∑ k ∈ range nk, ww k * (g i k * (gg 0 k ‖x i - zA‖ + gg 1 k ‖x i - zB‖) - g i k ^ 2 * ga (tt k) 0 / 2)
 have A:=Finset.sum_le_sum (s:=.univ) fun i _=>b i
 --> A : ∑ i, (∑ k, La d k (x i) / 2 + ep + reg d (x i)) ≤ ∑ i, ∑ k ∈ range nk, ww k * (g i k * (gg 0 k ‖x i - zA‖ + gg 1 k ‖x i - zB‖) - g i k ^ 2 * ga (tt k) 0 / 2)
 rw [Finset.sum_comm] at A
 --> A : … ≤ ∑ y ∈ range nk, ∑ x_1, ww y * (g x_1 y * (gg 0 y ‖x x_1 - zA‖ + gg 1 y ‖x x_1 - zB‖) - g x_1 y ^ 2 * ga (tt y) 0 / 2)
 have B:∑k∈range nk,ww k*∑i,∑j∈Finset.Iio i,g i k*g j k*N (tt k) (x i) (x j)≤∑i,∑j∈Finset.Iio i,1/‖x i-x j‖ := by
  simp only [Finset.mul_sum];rw [Finset.sum_comm];refine Finset.sum_le_sum fun i _=>?_
  --> i : Fin 19;  x✝ : i ∈ Finset.univ
  --> ⊢ ∑ x_1 ∈ range nk, ∑ i_1 < i, ww x_1 * (g i x_1 * g i_1 x_1 * N (tt x_1) (x i) (x i_1)) ≤ ∑ j < i, 1 / ‖x i - x j‖
  rw [Finset.sum_comm];refine Finset.sum_le_sum fun j l=>(sle fun k l=>?_).trans (wle F (n i j (by simpa using l)))
  --> j : Fin 19;  l✝ : j ∈ Finset.Iio i;  k : ℕ;  l : k < nk
  --> ⊢ ww k * (g i k * g j k * N (tt k) (x i) (x j)) ≤ ww k * ga (tt k) (‖x i - x j‖ ^ 2)
  exact mul_le_mul_of_nonneg_left (mul_le_of_le_one_left (gp (F.2.2.1 k l).1 _).le (mul_le_one₀ (a i k l).2 (a j k l).1 (a j k l).2)) (F.2.2.1 k l).2.1
 have C:=A.trans (sle (g:=fun k=>ww k*(∑i,∑j∈Finset.Iio i,g i k*g j k*N (tt k) (x i) (x j))+ww k*cost k/2) fun k l=>by
  --> k : ℕ;  l : k < nk
  --> ⊢ ∑ x_1, ww k * (g x_1 k * (gg 0 k ‖x x_1 - zA‖ + gg 1 k ‖x x_1 - zB‖) - g x_1 k ^ 2 * ga (tt k) 0 / 2) ≤ ww k * ∑ i, ∑ j < i, g i k * g j k * N (tt k) (x i) (x j) + ww k * cost k / 2
  obtain ⟨t,w,f⟩:=F.2.2.1 k l
  --> t : 0 < tt k;  w : 0 ≤ ww k;  f : ∀ j < 28, 0 < ss j ∧ 0 ≤ cc k j
  have p:=psdN .univ (range 28) (g · k) x (cc k) ss (fun j=>Z (zz j)) t fun j l=>(f j (by simpa using l)).1
  --> p : 2 * ∑ i, g i k * ∑ j ∈ range 28, cc k j * N (tt k + ss j) (x i) (Z (zz j)) ≤ ∑ i, ∑ j, g i k * g j k * N (tt k) (x i) (x j) + ∑ i ∈ range 28, ∑ j ∈ range 28, cc k i * cc k j * N (tt k + ss i + ss j) (Z (zz i)) (Z (zz j))
  have e y:∑j∈range 28,cc k j*N (tt k+ss j) y (Z (zz j))=gg 0 k ‖y-zA‖+gg 1 k ‖y-zB‖ := by
   rw [Finset.sum_range_add _ 14 14]
   --> ⊢ ∑ x ∈ range 14, cc k x * N (tt k + ss x) y (Z (zz x)) + ∑ x ∈ range 14, cc k (14 + x) * N (tt k + ss (14 + x)) y (Z (zz (14 + x))) = gg 0 k ‖y - zA‖ + gg 1 k ‖y - zB‖
   refine congrArg₂ _ ?_ ?_ <;> refine Finset.sum_congr rfl fun j l=>?_ <;> simp [N,zz,Finset.mem_range.1 l,zA,zB]
  rw [tri _ (fun i j=>by rw [nc];ring)] at p
  --> p : … ≤ 2 * ∑ i, ∑ j < i, … + ∑ i, g i k * g i k * N (tt k) (x i) (x i) + …
  simp only [e] at p
  --> p : 2 * ∑ x_1, g x_1 k * (gg 0 k ‖x x_1 - zA‖ + gg 1 k ‖x x_1 - zB‖) ≤ …
  rw [←Finset.mul_sum,mul_div_assoc,←mul_add];refine mul_le_mul_of_nonneg_left ?_ w
  --> ⊢ ∑ i, (g i k * (gg 0 k ‖x i - zA‖ + gg 1 k ‖x i - zB‖) - g i k ^ 2 * ga (tt k) 0 / 2) ≤ … + cost k / 2
  simp only [N,zd,sub_self,norm_zero,zero_pow two_ne_zero,←sq,Finset.sum_sub_distrib,←Finset.sum_div,cost] at p ⊢
  --> p : … ≤ 2 * ∑ i, ∑ j < i, g i k * g j k * ga (tt k) (‖x i - x j‖ ^ 2) + ∑ x, g x k ^ 2 * ga (tt k) 0 + ∑ x ∈ range 28, ∑ x_1 ∈ range 28, cc k x * cc k x_1 * ga (tt k + ss x + ss x_1) ((zz x - zz x_1) ^ 2)
  --> ⊢ ∑ x_1, g x_1 k * (gg 0 k ‖x x_1 - zA‖ + gg 1 k ‖x x_1 - zB‖) - (∑ i, g i k ^ 2 * ga (tt k) 0) / 2 ≤ ∑ i, ∑ j < i, g i k * g j k * ga (tt k) (‖x i - x j‖ ^ 2) + (∑ i ∈ range 28, ∑ j ∈ range 28, cc k i * cc k j * ga (tt k + ss i + ss j) ((zz i - zz j) ^ 2)) / 2
  linarith)
 --> C : ∑ i, (∑ k, La d k (x i) / 2 + ep + reg d (x i)) ≤ ∑ i ∈ range nk, (ww i * ∑ i_1, ∑ j < i_1, g i_1 i * g j i * N (tt i) (x i_1) (x j) + ww i * cost i / 2)
 simp only [Finset.sum_add_distrib,←Finset.sum_div,Finset.sum_const,Finset.card_fin,nsmul_eq_mul,Nat.cast_ofNat,Ve] at C ⊢
 --> C : (∑ i, ∑ i_1, La d i_1 (x i)) / 2 + 19 * ep + ∑ x_1, reg d (x x_1) ≤ ∑ x_1 ∈ range nk, ww x_1 * ∑ i, ∑ j < i, g i x_1 * g j x_1 * N (tt x_1) (x i) (x j) + (∑ i ∈ range nk, ww i * cost i) / 2
 --> ⊢ (∑ i, ∑ i_1, La d i_1 (x i)) / 2 + ∑ i, reg d (x i) - 760.172 ≤ ∑ i, ∑ j < i, 1 / ‖x i - x j‖ - ∑ i, att1 (x i) + 78 / 3.747 + ∑ i, att1 (x i)
 linarith [F.2.2.2.2.2.2.2.2.2.1]
lemma lower {f} (h:particles.IsState f):-760.172 ≤ particles.energy f := by
 have c:=h.1.continuous
 --> c : Continuous f
 have A:=loc F h (PA F).1
 --> A : Integrable (fun x => (∑ i, att1 (x i)) * f x ^ 2) volume
 have ae z:∀ᵐx:X,∀i,0<‖x i-z‖:=eventually_all.2 fun i=>(Measure.tendsto_eval_ae_ae (μ:=fun _:Fin 19=>(volume:Measure Space)) (i:=i)).eventually (ae1 z)
 let G d (x:X):=(∑i,reg d (x i))*f x^2
 have m d:Measurable (G d):=by simp only [G,reg,S];/-> ⊢ Measurable fun x => (∑ i, (13 * (1 / √(‖x i - zA‖ ^ 2 + d ^ 2)) + 6 * (1 / √(‖x i - zB‖ ^ 2 + d ^ 2)))) * f x ^ 2 -/ fun_prop
 have b d:∀ᵐx,|G d x|≤(∑i,att1 (x i))*f x^2 := by
  filter_upwards [ae zA,ae zB] with x a b
  --> x : X;  a : ∀ (i : Fin 19), 0 < ‖x i - zA‖;  b : ∀ (i : Fin 19), 0 < ‖x i - zB‖
  rw [abs_of_nonneg (by simp only [G,reg,S];/-> ⊢ 0 ≤ (∑ i, (13 * (1 / √(‖x i - zA‖ ^ 2 + d ^ 2)) + 6 * (1 / √(‖x i - zB‖ ^ 2 + d ^ 2)))) * f x ^ 2 -/ positivity)]
  --> ⊢ G d x ≤ (∑ i, att1 (x i)) * f x ^ 2
  simp only [G,reg,att1];/-> ⊢ (∑ i, (13 * (1 / S d zA (x i)) + 6 * (1 / S d zB (x i)))) * f x ^ 2 ≤ (∑ i, (13 * (1 / ‖x i - Z 1.183‖) + 6 * (1 / ‖x i - Z (-2.564)‖))) * f x ^ 2 -/ gcongr <;> with_reducible first | exact a _ | exact b _ | exact Sl _ _ _
 have C:=dct A m (fun d _=>b d) (by
  --> ⊢ ∀ᵐ (x : X), ContinuousAt (fun x_1 => G x_1 x) 0
  filter_upwards [ae zA,ae zB] with x a b
  --> x : X;  a : ∀ (i : Fin 19), 0 < ‖x i - zA‖;  b : ∀ (i : Fin 19), 0 < ‖x i - zB‖
  refine ContinuousAt.mul (tendsto_finset_sum _ fun i _=>(?_:ContinuousAt (fun d=>reg d (x i)) 0)) continuousAt_const
  --> i : Fin 19;  x✝ : i ∈ Finset.univ  ⊢ ContinuousAt (fun d => reg d (x i)) 0
  have:=a i;have:=b i;unfold reg S;/-> this✝ : 0 < ‖x i - zA‖;  this : 0 < ‖x i - zB‖  ⊢ ContinuousAt (fun d => 13 * (1 / √(‖x i - zA‖ ^ 2 + d ^ 2)) + 6 * (1 / √(‖x i - zB‖ ^ 2 + d ^ 2))) 0 -/ fun_prop (disch:=positivity))
 --> C : ContinuousAt (fun t => ∫ (x : X), G t x) 0
 have K:=hsum .univ fun i _=>hsum .univ fun k _=>ofI (ic (f:=D f i k) (g:=fun x=>D f i k x^2/2) (h.2.1.fderiv_apply ℝ _) (((cD h.1 i k).pow 2).div_const 2) (by simp +contextual))
 --> K : HI volume (fun x => ∑ i, ∑ i_1, D f i i_1 x ^ 2 / 2) (∑ i, ∑ i_1, ∫ (x : X), D f i i_1 x ^ 2 / 2)
 have E:HI volume (fun x=>kinetic particles.mass f x+V x*f x^2) (particles.energy f):=⟨(K.c (Ke f) rfl).1.add (loc F h (PV F).1),rfl⟩
 have L d (p:0 < d):∫x,G d x ≤ particles.energy f+(∫x,(∑i,att1 (x i))*f x^2)+760.172 := by
  have cs z:Continuous (S d z):=by unfold S;/-> ⊢ Continuous fun x => √(‖x - z‖ ^ 2 + d ^ 2) -/ fun_prop
  have cp n a:Continuous (pp n a):=by unfold pp;/-> ⊢ Continuous fun r => ∑ j ∈ range 40, co a j * rexp (-al j * r) * al j ^ n -/ fun_prop
  have ch:Continuous (Ph d):=by unfold Ph;/-> ⊢ Continuous fun x => pp 0 0 (S d zA x) + pp 0 1 (S d zB x) -/ fun_prop
  have n1 z x:=(Sp p z x).ne'
  --> n1 : ∀ (z x : Space), S d z x ≠ 0
  have n2 x:=(Php F d x).ne'
  --> n2 : ∀ (x : Space), Ph d x ≠ 0
  have B i k:=barta (g:=fun x=>(q1 d 0 zA k (x i)+q1 d 1 zB k (x i))/Ph d (x i)) (w:=fun x=>La d k (x i)) h i k (by unfold q1;fun_prop (disch:=simp [n1,n2])) (by unfold La q2;fun_prop (disch:=simp [n1,n2])) (fun x=>by
   --> i : Fin 19;  k : Fin 3;  x : X
   --> ⊢ HasLineDerivAt ℝ (fun x => (q1 d 0 zA k (x i) + q1 d 1 zB k (x i)) / Ph d (x i)) (La d k (x i) - ((q1 d 0 zA k (x i) + q1 d 1 zB k (x i)) / Ph d (x i)) ^ 2) x (Pi.single i (ee k))
   simp only [HasLineDerivAt,Pi.add_apply,Pi.smul_apply,Pi.single_eq_same]
   --> ⊢ HasDerivAt (fun t => (q1 d 0 zA k (x i + t • ee k) + q1 d 1 zB k (x i + t • ee k)) / Ph d (x i + t • ee k)) … 0
   have u:HasDerivAt (fun t:ℝ=>Ph d (x i+t•ee k)) (q1 d 0 zA k (x i)+q1 d 1 zB k (x i)) 0:=(dpp p 0 0 zA _ k).add (dpp p 0 1 zB _ k)
   have:=n2 (x i)
   --> this : Ph d (x i) ≠ 0
   exact (((dq p 0 zA _ k).fun_add (dq p 1 zB _ k)).fun_div u (n2 _)).congr_deriv (by simp only [zero_smul,add_zero,La];/-> ⊢ ((q2 d 0 zA k (x i) + q2 d 1 zB k (x i)) * Ph d (x i) - … * (q1 d 0 zA k (x i) + q1 d 1 zB k (x i))) / Ph d (x i) ^ 2 = (q2 d 0 zA k (x i) + q2 d 1 zB k (x i)) / Ph d (x i) - ((q1 d 0 zA k (x i) + q1 d 1 zB k (x i)) / Ph d (x i)) ^ 2 -/ field_simp))
  --> B : ∀ (i : Fin 19) (k : Fin 3), ∃ a ≥ 0, HI volume (fun x => D f i k x ^ 2 / 2 + La d k (x i) / 2 * f x ^ 2) a
  choose a n I using B
  --> a : Fin 19 → Fin 3 → ℝ;  n : ∀ (i : Fin 19) (k : Fin 3), a i k ≥ 0
  --> I : ∀ (i : Fin 19) (k : Fin 3), HI volume (fun x => D f i k x ^ 2 / 2 + La d k (x i) / 2 * f x ^ 2) (a i k)
  have:=((hsum .univ fun i _=>hsum .univ fun k _=>I i k).add (ofI (A.mono' (m d).aestronglyMeasurable (b d)))).le ((E.add (ofI A)).add ((hi h.2.2.2 one_pos).m 760.172)) ((aed F).mono fun x n=>by
   --> x : X;  n : ∀ (i j : Fin 19), j < i → 0 < ‖x i - x j‖
   --> ⊢ ∑ i, ∑ i_1, (D f i i_1 x ^ 2 / 2 + La d i_1 (x i) / 2 * f x ^ 2) + G d x ≤ kinetic particles.mass f x + V x * f x ^ 2 + (∑ i, att1 (x i)) * f x ^ 2 + 760.172 * f x ^ 2
   simp only [Ke,Finset.sum_add_distrib,←Finset.sum_mul,G]
   --> ⊢ ∑ x_1, ∑ x_2, D f x_1 x_2 x ^ 2 / 2 + (∑ i, ∑ i_1, La d i_1 (x i) / 2) * f x ^ 2 + (∑ i, reg d (x i)) * f x ^ 2 ≤ ∑ x_1, ∑ x_2, D f x_1 x_2 x ^ 2 / 2 + V x * f x ^ 2 + (∑ i, att1 (x i)) * f x ^ 2 + 760.172 * f x ^ 2
   linear_combination f x^2*pt F p x n)
  --> this : ∑ i, ∑ i_1, a i i_1 + ∫ (x : X), G d x ≤ (particles.energy f + ∫ (x : Fin 19 → Space), (∑ i, att1 (x i)) * f x ^ 2) + 760.172 * 1
  have:0≤∑i,∑k,a i k:=Finset.sum_nonneg fun i _=>Finset.sum_nonneg fun k _=>n i k
  linarith
 have:=le_of_tendsto (C.tendsto.mono_left (nhdsWithin_le_nhds (s:=Set.Ioi 0))) (eventually_nhdsWithin_of_forall L)
 --> this : ∫ (x : X), G 0 x ≤ (particles.energy f + ∫ (x : Fin 19 → Space), (∑ i, att1 (x i)) * f x ^ 2) + 760.172
 have e x:reg 0 x=att1 x:=by simp [reg,S,att1]
 simp only [G,e] at this;/-> this : ∫ (x : X), (∑ x_1, att1 (x x_1)) * f x ^ 2 ≤ … -/ linarith
end W
theorem main : Facts → Claim (-760.172) ∧ ¬Claim (-622.016) := by
 intro F
 --> F : Facts
 obtain ⟨f,a,b⟩:=W.upper F
 --> f : (Fin 19 → Space) → ℝ;  a : particles.IsState f;  b : particles.energy f < -622.016
 have L:∀e∈particles.energy '' {f|particles.IsState f},-760.172 ≤ e:=by rintro _ ⟨g,h,rfl⟩;/-> g : (Fin 19 → Space) → ℝ;  h : g ∈ {f | particles.IsState f}  ⊢ -760.172 ≤ particles.energy g -/ exact W.lower F h
 exact ⟨le_csInf ⟨_,f,a,rfl⟩ L,not_le.2 ((csInf_le ⟨_,L⟩ ⟨f,a,rfl⟩).trans_lt b)⟩
```
